# LiB₂N in a plasma: bounds proved in Lean

## Problem

I want rigorous lower and upper bounds on the ground-state energy of the cluster LiB₂N in a plasma, in hartree. Between every two charges, 1/r becomes exp(−μr) cos(μr)/r, as in a dense quantum plasma, with μ = 0.11 per bohr. Otherwise the Hamiltonian is the nonrelativistic Coulomb one, with fixed point nuclei, and the energy includes their repulsion. The Lean file below gives their positions in bohr.

## Result

The exact value is between -109.120235 and -104.394484. The bounds differ by 4.3% of the size of the lower one.

## The claim in Lean 4

```lean
import Mathlib

open MeasureTheory

abbrev Space := EuclideanSpace ℝ (Fin 3)

/-- `N` quantum particles: their masses, their potential energy, and a condition on their wave function. -/
structure Particles (N : ℕ) where
  mass : Fin N → ℝ
  potential : (Fin N → Space) → ℝ
  Allowed : ((Fin N → Space) → ℝ) → Prop

def Particles.IsState {N : ℕ} (S : Particles N) (ψ : (Fin N → Space) → ℝ) : Prop :=
  ContDiff ℝ (⊤ : ℕ∞) ψ ∧ HasCompactSupport ψ ∧ S.Allowed ψ ∧ ∫ x, ψ x ^ 2 = 1

noncomputable def kinetic {N : ℕ} (mass : Fin N → ℝ) (ψ : (Fin N → Space) → ℝ)
    (x : Fin N → Space) : ℝ :=
  ∑ i, ∑ k, fderiv ℝ ψ x (Pi.single i (EuclideanSpace.single k 1)) ^ 2 / (2 * mass i)

noncomputable def Particles.energy {N : ℕ} (S : Particles N) (ψ : (Fin N → Space) → ℝ) : ℝ :=
  ∫ x, (kinetic S.mass ψ x + S.potential x * ψ x ^ 2)

noncomputable def Particles.groundEnergy {N : ℕ} (S : Particles N) : ℝ :=
  sInf (S.energy '' {ψ | S.IsState ψ})

/-- The Pauli principle for electrons, of which the first `up` have spin up and the rest spin down. -/
def Pauli {N : ℕ} (up : ℕ) (ψ : (Fin N → Space) → ℝ) : Prop :=
  ∀ i j : Fin N, i ≠ j → (i.val < up ↔ j.val < up) → ∀ x, ψ (x ∘ Equiv.swap i j) = -ψ x

/-- The Coulomb energy of electrons at `x`, among nuclei given as (charge, position). -/
noncomputable def coulomb {N : ℕ} (nuclei : List (ℝ × Space)) (x : Fin N → Space) : ℝ :=
  ∑ i, ((∑ j ∈ Finset.Iio i, 1 / ‖x i - x j‖) - (nuclei.map fun n => n.1 / ‖x i - n.2‖).sum)

/-- The Coulomb repulsion of the nuclei, with each pair counted once. -/
noncomputable def nuclearRepulsion : List (ℝ × Space) → ℝ
  | [] => 0
  | n :: rest => (rest.map fun m => n.1 * m.1 / ‖n.2 - m.2‖).sum + nuclearRepulsion rest

/-- `N` electrons, `up` of them with spin up, among fixed nuclei. -/
noncomputable def molecule (N up : ℕ) (nuclei : List (ℝ × Space)) : Particles N where
  mass _ := 1
  potential x := coulomb nuclei x + nuclearRepulsion nuclei
  Allowed := Pauli up

/-- The same particles, with a further condition on their wave function. -/
def Particles.restrict {N : ℕ} (S : Particles N) (P : ((Fin N → Space) → ℝ) → Prop) : Particles N :=
  { S with Allowed := fun ψ => S.Allowed ψ ∧ P ψ }

/-- The same particles, with `V` added to their potential energy. -/
def Particles.perturb {N : ℕ} (S : Particles N) (V : (Fin N → Space) → ℝ) : Particles N :=
  { S with potential := fun x => S.potential x + V x }

/-- The energy levels, by the min-max principle. They are counted from 0, with multiplicity. -/
noncomputable def Particles.level {N : ℕ} (S : Particles N) (k : ℕ) : ℝ :=
  sInf {E | ∃ ψ : Fin (k + 1) → (Fin N → Space) → ℝ, ∀ c : Fin (k + 1) → ℝ, ∑ a, c a ^ 2 = 1 →
    S.IsState (∑ a, c a • ψ a) ∧ S.energy (∑ a, c a • ψ a) ≤ E}

noncomputable def mean {N : ℕ} (f ψ : (Fin N → Space) → ℝ) : ℝ :=
  ∫ x, f x * ψ x ^ 2

/-- The value of `A` in the ground state, or its least value if there are several: the lower limit of
`A ψ` as the energy of `ψ` tends to the lowest. -/
noncomputable def Particles.groundValue {N : ℕ} (S : Particles N) (A : ((Fin N → Space) → ℝ) → ℝ) : ℝ :=
  sSup {a | ∃ ε > 0, ∀ ψ, S.IsState ψ → S.energy ψ ≤ S.groundEnergy + ε → a ≤ A ψ}

/-- The repulsion of the nuclei, if two unit charges a distance `r` apart have the energy `v r`. -/
noncomputable def screenedRepulsion (v : ℝ → ℝ) : List (ℝ × Space) → ℝ
  | [] => 0
  | n :: rest => (rest.map fun m => n.1 * m.1 * v ‖n.2 - m.2‖).sum + screenedRepulsion v rest

/-- `molecule`, with `v r` in place of every `1 / r`. -/
noncomputable def screened (v : ℝ → ℝ) (N up : ℕ) (nuclei : List (ℝ × Space)) : Particles N where
  mass _ := 1
  potential x := screenedRepulsion v nuclei +
    ∑ i, ((∑ j ∈ Finset.Iio i, v ‖x i - x j‖) - (nuclei.map fun n => n.1 * v ‖x i - n.2‖).sum)
  Allowed := Pauli up

noncomputable def nuclei : List (ℝ × Space) :=
  [(7, !₂[0, 0, -0.942]), (5, !₂[0, -2.434, -0.294]), (5, !₂[0, 2.434, -0.294]),
   (3, !₂[0, 0, 3.177])]

noncomputable def quantity : ℝ :=
  (screened (fun r => Real.exp (-0.11 * r) * Real.cos (0.11 * r) / r) 20 10 nuclei).groundEnergy

def Claim (bound : ℝ) : Prop :=
  bound ≤ quantity
```

## Numerical facts

These assertions were checked in ball arithmetic. The proof assumes them, as the proposition `Facts` about exact real numbers, with their definitions in the namespace `Numerics`. A body of `...` stands for an array in the certificate.

```python
# Left out here: 96 repetitive lines, which define qm_gauss_derivative, qm_gauss_coefficient, qm_boys_down, qm_hermite_coulomb, qm_expansion, qm_product, qm_overlap, qm_slopes, qm_triple, qm_cell, qm_below_gaussian, qm_below_shell and more.

def ovl(a: Real, b: Real, d: Real) -> Real:
    return p32(pi / (a + b)) * exp(-(a * b / (a + b)) * d)
def kinf(a: Real, b: Real, d: Real) -> Real:
    return ovl(a, b, d) * (a * b / (a + b)) * (3 - 2 * (a * b / (a + b)) * d)
def trif(a: Real, b: Real, c: Real, ab: Real, ac: Real, bc: Real) -> Real:
    return p32(pi / (a + b + c)) * exp(-((a * b * ab + a * c * ac + b * c * bc) / (a + b + c)))
def soft(m: Real, d: Real) -> Real:
    r = sqrt(d)
    return erf(m * r) / r if 1 < d * 1099511627776 else 2 * m / sqrt(pi) * boys(0, m ** 2 * d)

def rn(m: Nat) -> Nat: ...
def ra0(m: Nat, j: Nat) -> Real: ...
def rc(m: Nat, j: Nat) -> Real: ...
def rB(m: Nat) -> Real: ...
def ry(m: Nat) -> Real: ...
def rz(m: Nat) -> Real: ...
def rsteps() -> Nat: ...
@table(4, 40)
def ra(m: Nat, j: Nat) -> Real:
    return max(0.00001, ra0(m, j))
def rsg(m: Nat) -> Real:
    return 1 if m % 2 == 0 else -1
@table(rsteps() + 1)
def mesh(i: Nat) -> Real:
    return (exp(22.5 * i / rsteps()) - 1) / 10000000
def rcell(m: Nat, r: Real, R: Real) -> Real:
    r2 = r ** 2
    R2 = R ** 2
    s = rB(m) + sum(rc(m, j) * exp(-ra(m, j) * (r2 if rc(m, j) < 0 else R2)) for j in range(rn(m)))
    return rsg(m) * (exp(-0.11 * r) * cos(0.11 * r)) - 0.22 * (R - r) + ry(m) / R + rz(m) + min(r * s, R * s)
def rtail(m: Nat, r: Real) -> Real:
    return rB(m) + sum(min(rc(m, j), 0) * exp(-ra(m, j) * r ** 2) for j in range(rn(m))) - exp(-0.11 * r)
assert 0 < rsteps() and 1 <= mesh(rsteps())
assert all(0 <= ry(m) and 0 <= rz(m) and 0 <= rtail(m, mesh(rsteps())) for m in range(4))
assert all(0 <= rcell(m, mesh(i), mesh(i + 1)) for m in range(4) for i in range(rsteps()))
def theta(b: Real) -> Real:
    q = exp(-pi ** 2 / b)
    return sqrt(pi / b) * ((1 + q) / (1 - q))
def nZ(a: Nat) -> Real:
    return real(7) if a == 0 else real(3) if a == 3 else real(5)
def nX(a: Nat, k: Nat) -> Real:
    return real(0) if k == 0 else (real(-2.434) if a == 1 else real(2.434) if a == 2 else real(0)) if k == 1 else (real(-0.942) if a == 0 else real(3.177) if a == 3 else real(-0.294))
def vnn(a: Nat, b: Nat) -> Real:
    r = sqrt(sq2(nX(a, 0) - nX(b, 0), nX(a, 1) - nX(b, 1), nX(a, 2) - nX(b, 2)))
    return exp(-0.11 * r) * cos(0.11 * r) / r
Enn = sum(nZ(a) * nZ(b) * vnn(b, a) for a in range(4) for b in range(a))

def n0() -> Nat: ...
def nD() -> Nat: ...
def nQ() -> Nat: ...
def nO() -> Nat: ...
def DX(d: Nat, k: Nat) -> Real: ...
def OX(o: Nat, k: Nat) -> Real: ...
def Os(o: Nat) -> Nat: ...
def Oq(o: Nat) -> Real: ...
def Qm(b: Nat) -> Real: ...
def kap() -> Real: ...
def eta() -> Real: ...
nA = nD() + nQ()
nb = 3 * rn(1) + nO() + 1
@table(nA)
def Da(d: Nat) -> Real:
    return max(0.00001, DX(d, 3))
@table(4, 2)
def rf(h: Nat, k: Nat) -> Real:
    return 1 if (h if k == 0 else h // 2) % 2 == 0 else -1
def x4(h: Nat, g: Nat) -> Nat:
    return (h + g) % 2 + 2 * ((h // 2 + g // 2) % 2)
@table(4, 4)
def chi(s: Nat, g: Nat) -> Real:
    return 1 if (s * g + (s // 2) * (g // 2)) % 2 == 0 else -1
def qn(a: Nat) -> Nat:
    return 0 if a == 0 else a + 1
@table(nb)
def Ua(b: Nat) -> Real:
    return ra(1, b % rn(1)) if b < 3 * rn(1) else ra(0, Os(b - 3 * rn(1))) if b < 3 * rn(1) + nO() else 0
@table(nb)
def Uc(b: Nat) -> Real:
    return -nZ(qn(b // rn(1))) * rc(1, b % rn(1)) / (real(2) if b // rn(1) == 1 else real(4)) if b < 3 * rn(1) else -rc(0, Os(b - 3 * rn(1))) * Oq(b - 3 * rn(1)) if b < 3 * rn(1) + nO() else kap() / 4
@table(nb, 3)
def UX(b: Nat, k: Nat) -> Real:
    return nX(qn(b // rn(1)), k) if b < 3 * rn(1) else OX(b - 3 * rn(1), k) if b < 3 * rn(1) + nO() else 0
def canon(x: Real, y: Real, g: Nat) -> Nat:
    return (0 if x == 0 else g % 2) + (0 if y == 0 else 2 * (g // 2 % 2))
@table(nb, 4)
def mult(b: Nat, h: Nat) -> Nat:
    return sum(1 if canon(UX(b, 0), UX(b, 1), g) == h else 0 for g in range(4))
def dst(d: Nat, e: Nat, g: Nat) -> Real:
    return sq2(DX(d, 0) - rf(g, 0) * DX(e, 0), DX(d, 1) - rf(g, 1) * DX(e, 1), DX(d, 2) - DX(e, 2))
def Sov(d: Nat, e: Nat, g: Nat) -> Real:
    return ovl(Da(d), Da(e), dst(d, e, g))

def Trad(j: Nat) -> Real: ...
def Tn(m: Nat) -> Nat:
    return (nQ() + nb if m == 0 else nQ()) * 4
@table(Tn(0))
def Ta(j: Nat) -> Real:
    return Da(nD() + j // 4) if j // 4 < nQ() else Ua(j // 4 - nQ())
@table(2, Tn(0))
def Tc(m: Nat, j: Nat) -> Real:
    return (Qm(j // 4) if m == 0 else -Qm(j // 4) / Da(nD() + j // 4)) if j // 4 < nQ() else Uc(j // 4 - nQ())
@table(Tn(0), 3)
def TX(j: Nat, k: Nat) -> Real:
    return (1 if k == 2 else rf(j % 4, k)) * (DX(nD() + j // 4, k) if j // 4 < nQ() else UX(j // 4 - nQ(), k))
@table(Tn(0), 3)
def Tlo(j: Nat, k: Nat) -> Real:
    return TX(j, k) - abs(Trad(j))
@table(Tn(0), 3)
def Thi(j: Nat, k: Nat) -> Real:
    return TX(j, k) + abs(Trad(j))
def TK(m: Nat) -> Real:
    return 0 if m == 0 else eta()
def Tfar(m: Nat, j: Nat) -> Real:
    return min(Tc(m, j), 0) * exp(-Ta(j) * Trad(j) ** 2)
@table(2)
def TK2(m: Nat) -> Real:
    return TK(m) + sum(Tfar(m, j) for j in range(Tn(m)))
def taff(c: Real, a: Real, x: Real, y: Real, z: Real, w: Real) -> Real:
    return c * exp(-a * sq2(x, y, z)) if 2 * a * w * (abs(x) + abs(y) + abs(z) + w) < 1 else 0
def tlow(c: Real, a: Real, x: Real, y: Real, z: Real, w: Real, e: Real) -> Real:
    s = 2 * a * w * (abs(x) + abs(y) + abs(z))
    return e * (1 + s * s * ((2 + s) / 4) if c < 0 else 1 - 3 * a * w * w) if 2 * a * w * (abs(x) + abs(y) + abs(z) + w) < 1 else (
        c * exp(-a * sq2(max(abs(x) - w, 0), max(abs(y) - w, 0), max(abs(z) - w, 0))) if c < 0 else 0)
def cellv(m: Nat, x: Real, y: Real, z: Real, w: Real) -> Real:
    xl = x - w
    xh = x + w
    yl = y - w
    yh = y + w
    zl = z - w
    zh = z + w
    @table(Tn(m))
    def fa(j: Nat) -> Nat:
        return 0 if Thi(j, 1) < yl or Thi(j, 0) < xl or Thi(j, 2) < zl or zh < Tlo(j, 2) or yh < Tlo(j, 1) or xh < Tlo(j, 0) else 1
    @table(Tn(m))
    def e(j: Nat) -> Real:
        return 0 if fa(j) == 0 else taff(Tc(m, j), Ta(j), x - TX(j, 0), y - TX(j, 1), z - TX(j, 2), w)
    def g(k: Nat, t: Real) -> Real:
        return sum(0 if fa(j) == 0 else e(j) * Ta(j) * (t - TX(j, k)) for j in range(Tn(m)))
    return TK2(m) + sum(0 if fa(j) == 0 else tlow(Tc(m, j), Ta(j), x - TX(j, 0), y - TX(j, 1), z - TX(j, 2), w, e(j)) for j in range(Tn(m))) - 2 * w * (abs(g(0, x)) + abs(g(1, y)) + abs(g(2, z)))
def chk(m: Nat, t: Nat, k: Nat, c: Nat, x: Real, y: Real, z: Real, w: Real) -> Nat:
    return 0 if k == 0 else 1 if k == 29 and c % 13 != t else 1 if (k <= 29 or 12 < abs(x) + abs(y) + abs(z)) and 0 <= cellv(m, x, y, z, w) else prod(
        chk(m, t, k - 1, (8 * c + 4 * i + 2 * j + l) % 13, x + (i - 0.5) * w, y + (j - 0.5) * w, z + (l - 0.5) * w, w / 2) for i in range(2) for j in range(2) for l in range(2))
def Tout(m: Nat, j: Nat) -> Real:
    return Tc(m, j) if Ta(j) == 0 else min(Tc(m, j), 0) * exp(-Ta(j) * real(500) ** 2)
assert all(abs(TX(j, k)) <= 100 for m in range(2) for j in range(Tn(m)) for k in range(3))
assert all(0 <= TK(m) + sum(Tout(m, j) for j in range(Tn(m))) for m in range(2))
assert all(chk(t // 13, t % 13, 40, 0, 701, 701, 0, 701) != 0 for t in range(26))
assert all(0 <= Qm(b) for b in range(nQ()))

def Pj(s: Nat, p: Nat, i: Nat) -> Real: ...
nR = nQ() + 2 * n0()
nT = nD() + nR
def pr(i: Nat) -> Nat:
    return i if i < nA else i - nA if i < nA + n0() else i - (nA + n0())
def be(i: Nat) -> Real:
    return 0 if i < nA else 1 if i < nA + n0() else eta()
@table(n0(), nb, 4, 3)
def PX(p: Nat, b: Nat, h: Nat, k: Nat) -> Real:
    return (Da(p) * DX(p, k) + Ua(b) * (UX(b, k) if k == 2 else rf(h, k) * UX(b, k))) / (Da(p) + Ua(b))
@table(n0(), nb)
def PI(p: Nat, b: Nat) -> Real:
    return 1 / (Da(p) + Ua(b))
def PK(p: Nat, b: Nat, h: Nat) -> Real:
    return Uc(b) * mult(b, h) * exp(-(Da(p) * Ua(b) / (Da(p) + Ua(b))) * sq2(DX(p, 0) - rf(h, 0) * UX(b, 0), DX(p, 1) - rf(h, 1) * UX(b, 1), DX(p, 2) - UX(b, 2)))
@table(n0(), nb, 4)
def PC(p: Nat, b: Nat, h: Nat) -> Real:
    return PK(p, b, h) * p32(pi / (Da(p) + Ua(b)))
def RV(p: Nat, t: Real, x: Real, y: Real, z: Real) -> Real:
    def f(b: Nat, m: Real) -> Real:
        return sum(0 if mult(b, h) == 0 else PC(p, b, h) * soft(m, sq2(PX(p, b, h, 0) - x, PX(p, b, h, 1) - y, PX(p, b, h, 2) - z)) for h in range(4))
    return sum(f(b, sqrt(1 / (PI(p, b) + t))) for b in range(nb))
def RRf(p: Nat, q: Nat, g: Nat) -> Real:
    return sum(0 if mult(b, h) == 0 else PC(q, b, h) * RV(p, PI(q, b), rf(g, 0) * PX(q, b, h, 0), rf(g, 1) * PX(q, b, h, 1), PX(q, b, h, 2)) for b in range(nb) for h in range(4))
def RDf(p: Nat, d: Nat, g: Nat) -> Real:
    return p32(pi / Da(d)) * RV(p, 1 / Da(d), rf(g, 0) * DX(d, 0), rf(g, 1) * DX(d, 1), DX(d, 2))
def can(p: Nat, q: Nat, g: Nat) -> Nat:
    return canon(DX(p, 0), DX(p, 1), canon(DX(q, 0), DX(q, 1), g))
@table(n0(), n0(), 4)
def RRt(p: Nat, q: Nat, g: Nat) -> Real:
    return RRf(p, q, g) if q <= p and can(p, q, g) == g else 0
@table(n0(), nA, 4)
def RDt(p: Nat, d: Nat, g: Nat) -> Real:
    return RDf(p, d, g) if canon(DX(p, 0), DX(p, 1), g) == g else 0
@table(n0(), n0(), 4)
def UT(p: Nat, q: Nat, g: Nat) -> Real:
    return sum(0 if mult(b, h) == 0 else PK(p, b, h) * ovl(Da(p) + Ua(b), Da(q), sq2(PX(p, b, h, 0) - rf(g, 0) * DX(q, 0), PX(p, b, h, 1) - rf(g, 1) * DX(q, 1), PX(p, b, h, 2) - DX(q, 2))) for b in range(nb) for h in range(4))
def Kin(p: Nat, q: Nat, g: Nat) -> Real:
    return kinf(Da(p), Da(q), dst(p, q, g))
def rawC(i: Nat, j: Nat, g: Nat) -> Real:
    p = pr(i)
    q = pr(j)
    return p32(pi / Da(p)) * p32(pi / Da(q)) * soft(sqrt(1 / (1 / Da(p) + 1 / Da(q))), dst(p, q, g)) if i < nA + n0() else RDt(p, q, canon(DX(p, 0), DX(p, 1), g)) if j < nA + n0() else RRt(p, q, can(p, q, g))
def rawI(i: Nat, j: Nat, g: Nat) -> Real:
    return 0 if j < nA else be(j) * (Sov(pr(i), pr(j), g) if i < nA + n0() else UT(pr(i), pr(j), g))
@table(nT, nT, 4)
def raw(i: Nat, j: Nat, g: Nat) -> Real:
    return rawC(i, j, g) / (2 * pi) + rawI(i, j, g) + rawI(j, i, g) + (0 if j < nA else be(i) * be(j) * Kin(pr(i), pr(j), g)) if j <= i else 0
@table(4, nT, nT)
def Gm(s: Nat, i: Nat, j: Nat) -> Real:
    return sum(chi(s, g) * raw(max(i, j), min(i, j), g) for g in range(4)) + ((abs(raw(i, i, 0)) + 0.000000000000000000000000000001) / 2000000000000 if i == j else 0)
@table(4, n0(), nR)
def wv(s: Nat, p: Nat, i: Nat) -> Real:
    return (2 if i == nQ() + n0() + p else 0) - sum(0 if Pj(s, q, i) == 0 else sum(chi(s, g) * (eta() * Kin(p, q, g) + UT(p, q, g)) for g in range(4)) * Pj(s, q, i) for q in range(n0()))
@table(nQ())
def Qw(b: Nat) -> Real:
    return Qm(b) * p32(Da(nD() + b) / pi)
@table(4, nQ(), n0())
def SQ(s: Nat, b: Nat, q: Nat) -> Real:
    return sum(chi(s, g) * Sov(nD() + b, q, g) for g in range(4))
@table(4, nR, nQ())
def qv(s: Nat, i: Nat, b: Nat) -> Real:
    return (1 if i == b else 0) - sum(SQ(s, b, q) * Pj(s, q, i) for q in range(n0()))
@table(4, nR, nR)
def Nb(s: Nat, i: Nat, j: Nat) -> Real:
    return sum(Pj(s, p, i) * wv(s, p, j) for p in range(n0())) - sum(Qw(b) * (qv(s, i, b) * qv(s, j, b)) for b in range(nQ()))

def nW() -> Nat: ...
def KM() -> Nat: ...
def LM() -> Nat: ...
def nU() -> Nat: ...
def nM() -> Nat: ...
def WK(a: Nat) -> Nat: ...
def WL(a: Nat) -> Nat: ...
def Ws(a: Nat) -> Nat: ...
def WI(a: Nat, k: Nat) -> Nat: ...
def Wt(a: Nat) -> Nat: ...
def Wo(a: Nat) -> Nat: ...
def Wq(a: Nat) -> Nat: ...
def Wx(a: Nat, i: Nat) -> Nat: ...
def Wp(a: Nat, i: Nat) -> Real: ...
def Wd(i: Nat) -> Real: ...
def Wv(i: Nat) -> Real: ...
def Ob(i: Nat, m: Nat) -> Real: ...
def hs(s: Nat) -> Real: ...
def Wa(a: Nat) -> Real:
    return 2 * ra(0, Ws(a))
def WX(a: Nat, k: Nat) -> Real:
    return (real(WI(a, k)) - 200 if k == 2 else WI(a, k) + 0.5) * hs(Ws(a))
def Wn(a: Nat, t: Nat) -> Nat:
    return WL(a) if t == 0 else WL(a) + nU()
@table(nW(), 4, KM(), LM() + nU())
def Vc(a: Nat, t: Nat, k: Nat, i: Nat) -> Real:
    o = Wo(a) + (t * WK(a) + k) * (WL(a) + nM())
    return 0 if WK(a) <= k or Wn(a, t) <= i else Wv(o + i) if i < WL(a) else sum(Wv(o + WL(a) + m) * Ob(i - WL(a), m) for m in range(nM()))
@table(nW(), LM(), LM())
def Bz(a: Nat, i: Nat, j: Nat) -> Real:
    d = Wx(a, i) // 4
    e = Wx(a, j) // 4
    def w(x: Nat) -> Real:
        return sq2(rf(x % 4, 0) * DX(x // 4, 0) - WX(a, 0), rf(x % 4, 1) * DX(x // 4, 1) - WX(a, 1), DX(x // 4, 2) - WX(a, 2))
    return trif(Da(d), Da(e), -Wa(a), dst(d, e, x4(Wx(a, i) % 4, Wx(a, j) % 4)), w(Wx(a, i)), w(Wx(a, j))) if i < WL(a) and j < WL(a) else 0
assert all(Wa(a) < 2 * Da(Wx(a, i) // 4) for a in range(nW()) for i in range(WL(a)))
assert all(psd(WK(a), lambda k, l: (1 if k == l else 0) - sum(Vc(a, 0, k, i) * sum(Vc(a, 0, l, j) * Bz(a, i, j) for j in range(WL(a))) for i in range(WL(a)))) for a in range(nW()))
@table(nD(), nD(), 4)
def St(d: Nat, e: Nat, g: Nat) -> Real:
    return Sov(d, e, g)
@table(nW(), 4, KM(), LM() + nU())
def SV(a: Nat, u: Nat, l: Nat, i: Nat) -> Real:
    return sum(Vc(a, u, l, j) * St(Wx(a, i) // 4, Wx(a, j) // 4, x4(Wx(a, i) % 4, Wx(a, j) % 4)) for j in range(Wn(a, u))) if l < WK(a) and i < WL(a) + nU() else 0
@table(nW(), 4, 4, KM(), KM())
def S4(a: Nat, t: Nat, u: Nat, k: Nat, l: Nat) -> Real:
    return sum(Vc(a, t, k, i) * SV(a, u, l, i) for i in range(Wn(a, t))) if l < WK(a) else 0
def Wth(a: Nat) -> Real:
    return 0 if Wt(a) == 0 else 1
def dl(i: Nat, j: Nat) -> Real:
    return 1 if i == j else 0
@table(nW(), 7, 4)
def Ex(a: Nat, t: Nat, b: Nat) -> Real:
    f = dl(b, 2) if Wt(a) == 0 else dl(b, 0) - dl(b, 1)
    return dl(b, 0) if t == 0 else dl(b, 1) if t == 1 else f if t == 2 else f - dl(b, 3) if t == 3 else dl(b, 3) if t == 4 else f + Wp(a, 3) * dl(b, 3) if t == 5 else f - Wp(a, 3) * (f - dl(b, 3))
def S7(a: Nat, t: Nat, u: Nat, k: Nat, l: Nat) -> Real:
    return sum(Ex(a, t, b) * sum(Ex(a, u, c) * S4(a, b, c, k, l) for c in range(4)) for b in range(4))
def We(a: Nat, i: Nat, k: Nat) -> Real:
    return max(0.000000000001, Wd(Wq(a) + i * WK(a) + k))
def Wh(a: Nat, i: Nat, k: Nat) -> Real:
    return min(1, max(0, Wd(Wq(a) + (i + 3) * WK(a) + k)))
def WMo(a: Nat, i: Nat, k: Nat, l: Nat) -> Real:
    return 2 * sum(We(a, i, j) for j in range(WK(a))) - We(a, i, k) - We(a, i, l)
def tT(a: Nat, t: Nat, u: Nat, k: Nat, l: Nat, b: Nat, c: Nat, p: Nat, q: Nat) -> Real:
    return S7(a, b, c, k, l) if t == p and u == q else 0
def tM(a: Nat, t: Nat, u: Nat, k: Nat, l: Nat, i: Nat, z: Nat) -> Real:
    return (WMo(a, i, k, l) * S7(a, z, z, k, l) if t == 1 and u == 1 else 0) - (WMo(a, i, k, l) * S7(a, 1, 1, k, l) if t == z and u == z else 0)
def tD(t: Nat, u: Nat, k: Nat, l: Nat, p: Nat, q: Nat, x: Real) -> Real:
    return (x if k == l else 0) if t == p and u == q else 0
@table(nW(), 5, KM())
def Cd(a: Nat, i: Nat, k: Nat) -> Real:
    return 0 if WK(a) <= k else 1 / We(a, i, k) if i < 2 else sum(2 * We(a, 2, l) / We(a, 2, k) for l in range(WK(a))) if i == 2 else sum(2 * WMo(a, i - 3, k, l) * We(a, 2, l) / We(a, 2, k) for l in range(WK(a))) + We(a, i - 3, k)
@table(nW(), 7, 7, KM())
def Sd(a: Nat, t: Nat, u: Nat, k: Nat) -> Real:
    return S7(a, t, u, k, k)
def tC(a: Nat, t: Nat, u: Nat, k: Nat, l: Nat, f: Nat, i: Nat, j: Nat) -> Real:
    return tD(t, u, k, l, f, f, Cd(a, i, k) * (1 - Wh(a, j, k)) * Sd(a, 1, 1, k)) - tD(t, u, k, l, 1, 1, Cd(a, i, k) * Wh(a, j, k) * Sd(a, f, f, k)) + tD(t, u, k, l, 1, f, 2 * Cd(a, i, k) * Wh(a, j, k) * Sd(a, 1, f, k))
def kC(a: Nat, f: Nat, i: Nat, j: Nat) -> Real:
    return sum(2 * Cd(a, i, k) * Wh(a, j, k) * (Sd(a, f, f, k) * Sd(a, 1, 1, k) - Sd(a, 1, f, k) ** 2) for k in range(WK(a)))
def tP(a: Nat, t: Nat, u: Nat, k: Nat, l: Nat, z: Nat, x: Nat, i: Nat) -> Real:
    return tM(a, t, u, k, l, i, z) + 2 * tT(a, t, u, k, l, z, 1, 1, x) + (tD(t, u, k, l, 1, 1, We(a, i, k) * Sd(a, z, z, k)) - tD(t, u, k, l, z, z, We(a, i, k) * Sd(a, 1, 1, k)) - tD(t, u, k, l, 1, x, 2 * Sd(a, z, 1, k))) + tC(a, t, u, k, l, x, i, i) + tC(a, t, u, k, l, z, i + 3, 2)
def M7f(a: Nat, t: Nat, u: Nat, k: Nat, l: Nat) -> Real:
    return (2 * Wp(a, 1) * (tD(t, u, k, l, 0, 0, 1) - Wth(a) * tD(t, u, k, l, 2, 2, 1)) - tT(a, t, u, k, l, 0, 0, 0, 0) + Wth(a) * (2 * tT(a, t, u, k, l, 0, 2, 0, 2) - tT(a, t, u, k, l, 2, 2, 2, 2))
        + 2 * Wp(a, 2) * (tT(a, t, u, k, l, 0, 2, 0, 1) - tT(a, t, u, k, l, 0, 1, 0, 2) - Wth(a) * (tT(a, t, u, k, l, 2, 2, 1, 2) - tT(a, t, u, k, l, 1, 2, 2, 2)))
        + Wp(a, 2) ** 2 * (2 * tT(a, t, u, k, l, 2, 1, 1, 2) - tT(a, t, u, k, l, 2, 2, 1, 1)) + (Wp(a, 2) ** 2 + 2 * Wth(a)) * tT(a, t, u, k, l, 1, 1, 2, 2)
        - 2 * (Wp(a, 2) ** 2 + Wth(a)) * tC(a, t, u, k, l, 2, 2, 2) - Wp(a, 2) ** 2 * (tP(a, t, u, k, l, 5, 3, 0) + tP(a, t, u, k, l, 6, 4, 1)))
@table(nW(), 7, 7, KM(), KM())
def M7(a: Nat, t: Nat, u: Nat, k: Nat, l: Nat) -> Real:
    return M7f(a, t, u, k, l) if k < WK(a) and l < WK(a) else 0
@table(nW(), 4, KM(), 4, KM())
def M4(a: Nat, b: Nat, k: Nat, c: Nat, l: Nat) -> Real:
    return sum(Ex(a, t, b) * Ex(a, u, c) * M7(a, t, u, k, l) for t in range(7) for u in range(7))
def Wk(a: Nat) -> Real:
    return Wp(a, 1) ** 2 + 2 * (Wp(a, 2) ** 2 + Wth(a)) * kC(a, 2, 2, 2) + Wp(a, 2) ** 2 * (kC(a, 3, 0, 0) + kC(a, 5, 3, 2) + kC(a, 4, 1, 1) + kC(a, 6, 4, 2))

def PM() -> Nat: ...
def nZv() -> Nat: ...
def nC() -> Nat: ...
def ps(d: Nat, a: Nat) -> Nat: ...
def Zv(s: Nat, k: Nat, d: Nat) -> Real: ...
assert all(Wx(a, i) // 4 < nD() and 0 < ps(Wx(a, i) // 4, a) and all(d == Wx(a, i) // 4 or ps(d, a) != ps(Wx(a, i) // 4, a) for d in range(nD())) for a in range(nW()) for i in range(WL(a) + nU()))
@table(nW(), LM() + nU())
def Wps(a: Nat, i: Nat) -> Nat:
    return ps(Wx(a, i) // 4, a)
@table(4, nW(), PM(), 4, KM())
def Vs(s: Nat, a: Nat, p: Nat, t: Nat, k: Nat) -> Real:
    return sum(Vc(a, t, k, i) * chi(s, Wx(a, i) % 4) if Wps(a, i) == p else 0 for i in range(Wn(a, t))) if k < WK(a) else 0
@table(4, nW(), PM(), 4, KM())
def Ys(s: Nat, a: Nat, p: Nat, t: Nat, k: Nat) -> Real:
    return Wp(a, 0) * sum(M4(a, t, k, u, l) * Vs(s, a, p, u, l) for u in range(4) for l in range(WK(a))) if k < WK(a) else 0
@table(nD(), nD())
def Wany(d: Nat, e: Nat) -> Nat:
    return sum(ps(d, a) * ps(e, a) for a in range(nW()))
@table(4, nD(), nD())
def Nw(s: Nat, d: Nat, e: Nat) -> Real:
    return (0 if Wany(d, e) == 0 else sum(0 if ps(d, a) * ps(e, a) == 0 else sum(Vs(s, a, ps(d, a), t, k) * Ys(s, a, ps(e, a), t, k) for t in range(4) for k in range(WK(a))) for a in range(nW()))) + sum(Zv(s, k, d) * Zv(s, k, e) for k in range(nZv()))
def Nn(s: Nat, i: Nat, j: Nat) -> Real:
    return (Nw(s, i, j) if j < nD() else 0) if i < nD() else (0 if j < nD() else Nb(s, i - nD(), j - nD()))
@table(4, nT, nT)
def Ns(s: Nat, i: Nat, j: Nat) -> Real:
    return (Nn(s, i, j) + Nn(s, j, i)) / 2
@table(4, nT, nC())
def Nz(s: Nat, i: Nat, c: Nat) -> Nat:
    return sum((Wany(i, 8 * c + r) if 8 * c + r < nD() else 0) if i < nD() else (1 if nD() <= 8 * c + r and (i == 8 * c + r or (nA <= i and i < nA + n0()) or (nA <= 8 * c + r and 8 * c + r < nA + n0())) else 0) for r in range(8))
assert nT == nC() * 8
assert all(Nz(s, i, c) != 0 or all(Ns(s, i, 8 * c + r) == 0 for r in range(8)) for s in range(4) for i in range(nT) for c in range(nC()))
thK = 1 - eta() - 160 * ry(1)
assert 0 <= thK
@table(4, nT, nT)
def GN(s: Nat, i: Nat, j: Nat) -> Real:
    return sum(0 if Nz(s, j, c) == 0 else sum(Gm(s, i, 8 * c + r) * Ns(s, j, 8 * c + r) for r in range(8)) for c in range(nC()))
def fin(s: Nat, i: Nat, j: Nat) -> Real:
    return thK * Gm(s, i, j) + sum(GN(s, i, k) * Gm(s, j, k) for k in range(nT))
assert all(psd(nT, lambda i, j: 2 * fin(s, i, j) if j < i else fin(s, i, j) if i == j else 0) for s in range(4))
def Zn(s: Nat, k: Nat) -> Real:
    return sum(0 if Zv(s, k, d) == 0 else Zv(s, k, d) * sum(Zv(s, k, e) * sum(chi(s, g) * St(d, e, g) for g in range(4)) for e in range(nD())) for d in range(nD()))

def nS() -> Nat: ...
def lam(s: Nat) -> Real:
    return -rc(0, s) / theta(4 * ra(0, s) * hs(s) ** 2) ** 3
assert all(rc(0, s) <= 0 and 0 < hs(s) for s in range(rn(0)))
assert all(Ws(a) < nS() and 0 <= Wp(a, 0) and 2 * Wp(a, 0) <= lam(Ws(a)) for a in range(nW()))
assert all(a == b or Ws(a) != Ws(b) or WI(a, 0) != WI(b, 0) or WI(a, 1) != WI(b, 1) or WI(a, 2) != WI(b, 2) for a in range(nW()) for b in range(nW()))
assert all(nS() <= Os(o) and Os(o) < rn(0) for o in range(nO()))
assert all(Ws(a) < rn(0) for a in range(nW()))
assert ry(0) == 0 and rz(0) == 0 and rz(1) == 0
def Oss(s: Nat, o: Nat) -> Real:
    return Oq(o) if Os(o) == s else 0
def Oself(s: Nat) -> Real:
    return sum(Oss(s, o) * exp(-ra(0, s) * sq2(rf(h, 0) * OX(o, 0) - rf(g, 0) * OX(p, 0), rf(h, 1) * OX(o, 1) - rf(g, 1) * OX(p, 1), OX(o, 2) - OX(p, 2))) * Oss(s, p) for o in range(nO()) for h in range(4) for p in range(nO()) for g in range(4))
def Ocon(s: Nat) -> Real:
    return 0 if s < nS() else rc(0, s) * (10 + Oself(s) / 2)
E0 = Enn - 190 * rB(0) - 400 * rB(1) - 20 * kap() + sum(Ocon(s) for s in range(rn(0)))

ELow = E0 - sum(Wp(a, 0) * (4 * Wk(a)) for a in range(nW())) - 2 * sum(Zn(s, k) for s in range(4) for k in range(nZv()))

def uN() -> Nat: ...
def uM() -> Nat: ...
def uT() -> Nat: ...
def BX(p: Nat, k: Nat) -> Real: ...
def uC(m: Nat, p: Nat) -> Real: ...
def Do(t: Nat, j: Nat) -> Nat: ...
def Dj(t: Nat, u: Nat) -> Nat: ...
def Ow(m: Nat) -> Nat: ...
def Dc(t: Nat) -> Real: ...
def Ba(p: Nat) -> Real:
    return max(0.00001, BX(p, 3))
def Bd(p: Nat, q: Nat) -> Real:
    return sq2(BX(p, 0) - BX(q, 0), BX(p, 1) - BX(q, 1), BX(p, 2) - BX(q, 2))
def Bn(p: Nat, a: Nat) -> Real:
    return sq2(BX(p, 0) - nX(a, 0), BX(p, 1) - nX(a, 1), BX(p, 2) - nX(a, 2))
@table(uN(), uN())
def BS(p: Nat, q: Nat) -> Real:
    return ovl(Ba(p), Ba(q), Bd(p, q))
@table(uN(), uN())
def BH(p: Nat, q: Nat) -> Real:
    return kinf(Ba(p), Ba(q), Bd(p, q)) + sum(nZ(a) * sum(rc(2, j) * trif(Ba(p), Ba(q), ra(2, j), Bd(p, q), Bn(p, a), Bn(q, a)) for j in range(rn(2))) for a in range(4))
@table(uN(), uN())
def BI(p: Nat, q: Nat) -> Real:
    return 1 / (Ba(p) + Ba(q))
@table(uN(), uN(), 3)
def BP(p: Nat, q: Nat, k: Nat) -> Real:
    return (Ba(p) * BX(p, k) + Ba(q) * BX(q, k)) / (Ba(p) + Ba(q))
@table(rn(3))
def rneg(j: Nat) -> Real:
    return -ra(3, j)
def ker(s: Real, d: Real) -> Real:
    def f(j: Nat, y: Real) -> Real:
        return p32(y) * exp(rneg(j) * y * d)
    return rz(3) * soft(sqrt(1 / s), d) + sum(rc(3, j) * f(j, 1 / (1 + ra(3, j) * s)) for j in range(rn(3)))
def ERI(p: Nat, q: Nat, r: Nat, s: Nat) -> Real:
    return BS(p, q) * BS(r, s) * ker(BI(p, q) + BI(r, s), sq2(BP(p, q, 0) - BP(r, s, 0), BP(p, q, 1) - BP(r, s, 1), BP(p, q, 2) - BP(r, s, 2)))
@table(uM(), uM())
def gW(i: Nat, j: Nat) -> Real:
    return sum(uC(j, p) * sum(BS(p, q) * uC(i, q) for q in range(uN())) for p in range(uN())) - sum(gW(k, j) * gW(k, i) / gW(k, k) for k in range(i))
@table(uM(), uN())
def gU(i: Nat, p: Nat) -> Real:
    return (uC(i, p) - sum(gW(k, i) / sqrt(gW(k, k)) * gU(k, p) for k in range(i))) / sqrt(gW(i, i))
assert all(0 < gW(i, i) for i in range(uM()))
assert all(Do(t, j) < uM() and Ow(Do(t, j)) == j for t in range(uT()) for j in range(10))
assert all(Dj(t, u) < 10 and (t == u or Do(t, Dj(t, u)) != Do(u, Dj(t, u))) for t in range(uT()) for u in range(uT()))
assert ry(2) == 0 and rz(2) == 0 and ry(3) == 0
@table(uM())
def hM(m: Nat) -> Real:
    return sum(gU(m, p) * BH(p, q) * gU(m, q) for p in range(uN()) for q in range(uN()))
@table(uT(), uT())
def Dw(t: Nat, u: Nat) -> Real:
    return 0 if t == u else Dc(t) * Dc(u) * prod(real(1) if j == Dj(t, u) or Do(t, j) == Do(u, j) else real(0) for j in range(10))
@table(uM(), uM())
def cA(m: Nat, n: Nat) -> Real:
    return sum(Dc(t) ** 2 if Do(t, i) == m and Do(t, j) == n else 0 for t in range(uT()) for i in range(10) for j in range(10))
@table(uM(), uM())
def cB(m: Nat, n: Nat) -> Real:
    return sum(Dw(t, u) if Do(t, Dj(t, u)) == m and Do(u, Dj(t, u)) == n else 0 for t in range(uT()) for u in range(uT())) - cA(m, n)
@table(uN(), uN(), uM())
def uR(p: Nat, q: Nat, m: Nat) -> Real:
    return gU(m, p) * gU(m, q)
@table(uN(), uN(), uM())
def uA(p: Nat, q: Nat, m: Nat) -> Real:
    return sum((cA(m, n) + cA(n, m)) * uR(p, q, n) for n in range(uM()))
@table(uN(), uN(), uM())
def uB(p: Nat, q: Nat, m: Nat) -> Real:
    return sum((cB(m, n) + cB(n, m)) / 4 * uR(p, q, n) for n in range(uM()))
def uW(p: Nat, q: Nat, r: Nat, s: Nat) -> Real:
    return sum(uR(p, q, m) * uA(r, s, m) + uR(p, r, m) * uB(q, s, m) + uR(p, s, m) * uB(q, r, m) for m in range(uM()))
def wt(p: Nat, q: Nat) -> Real:
    return 1 if p == q else 2
@table(uN(), uN())
def uF(p: Nat, r: Nat) -> Real:
    return sum(wt(p, q) * sum(wt(r, s) * (uW(p, q, r, s) * ERI(p, q, r, s)) for s in range(r + 1)) for q in range(p + 1)) if r < p + 1 else 0
uE2 = sum(wt(p, r) * uF(p, r) for p in range(uN()) for r in range(p + 1))
uK = Enn + 400 * rB(2) + 190 * rB(3)
uE = sum(Dc(t) ** 2 * (uK + 2 * sum(hM(Do(t, i)) for i in range(10))) for t in range(uT())) + uE2
uS = sum(Dc(t) ** 2 for t in range(uT()))

bits = 112
assert -109.120235 <= show(ELow)
assert show(uE) < -104.394484 * show(uS)
```

The certificate's arrays, by value or by size: rn = [8, 28, 25, 2]; ra0: 4 × 40; rc: 4 × 40; rB = [0.011496956957988889, 3.179014213014639e-06, 0.38778106344777796, 6.000999999999928e-06]; ry = [0.0, 3e-07, 0.0, 0.0]; rz = [0.0, 0.0, 0.0, 1.000005]; rsteps = 2800000; n0 = 92; nD = 1257; nQ = 455; nO = 8; DX: 1712 × 4; OX: 8 × 4; Os = [5, 5, 5, 5, 6, 6, 7, 7]; Oq: 8; Qm: 455; kap = 0.03; eta = 0.36; nS = 5; hs: 14; nC = 237; Trad: 2192; Pj: 4 × 92 × 639; Ob: 164 × 33; WK: 1162; WL: 1162; Ws: 1162; WI: 1162 × 3; Wt: 1162; Wo: 1162; Wq: 1162; Wx: 1162 × 260; Wp: 1162 × 4; Wv: 2662020; Wd: 41166; ps: 1257 × 1162; PM = 188; nW = 1162; KM = 16; LM = 96; nU = 164; nM = 33; nZv = 6; Zv: 4 × 6 × 1257; uN = 122; uM = 38; uT = 200; BX: 122 × 4; uC: 38 × 122; Do: 200 × 10; Dj: 200 × 200; Ow = [0, 1, 2, 3, 4, 5, 6, 7, 8, 9, 4, 8, 1, 3, 0, 9, 9, 0, 3, 3, 3, 1, 8, 1, 8, 1, 8, 9, 0, 4, 4, 4, 2, 6, 6, 5, 7, 2]; Dc: 200.

The calls to `show` printed:

```text
[-109.1202345624076488388133 +/- 2.65e-23]
[0.9999999999999989950147613 +/- 2.25e-26]
[-104.3944848392955751034237 +/- 1.87e-23]
```

## Proof

Comments that start with `-->` or `/->` are Lean's own output: what is new in the first goal and its hypotheses before the next tactic, apart from very long entries. In them, … is a subterm that hasn't changed since that goal or hypothesis was last shown.

```lean
-- Left out here: 1265 repetitive declarations (Config, unit, unitOf, …, gs).
section
noncomputable section
namespace My
open QM Real Finset Numerics Filter Topology
variable {a b c : ℝ} {A B C : Space}
lemma gs_gto : gs a A = gto a A 0 := by ext; simp [gs, gto]
@[fun_prop] lemma gs_trial (h : 0 < a) : Trial (gs a A) := by unfold gs; fun_prop (disch := positivity)
@[fun_prop] lemma gs_cont : Continuous (gs a A) := by unfold gs; fun_prop
lemma gs_pos (x) : 0 < gs a A x := exp_pos _
lemma gs_le (h : 0 ≤ a) (x) : gs a A x ≤ 1 := exp_le_one_iff.2 (by nlinarith [sq_nonneg ‖x-A‖])
lemma gs_slow (h : 0 ≤ a) : Slow (gs a A) := .of_bounded gs_cont.measurable 1 fun x => by
  rw [abs_of_pos (gs_pos x)]; exact gs_le h x
lemma nsq (A B : Space) : ‖A - B‖ ^ 2 = sq2 (A 0 - B 0) (A 1 - B 1) (A 2 - B 2) := by
  simp [EuclideanSpace.norm_sq_eq, Fin.sum_univ_three, sq2]; ring
lemma p32_eq (x : ℝ) : p32 x = √x ^ 3 := by
  rcases le_total 0 x with h | h
  · rw [pow_succ, sq_sqrt h]; rfl
  · simp [p32, sqrt_eq_zero_of_nonpos h]
lemma gs_mul (h : 0 < a + b) (x) : gs a A x * gs b B x = exp (-(a*b/(a+b)) * ‖A-B‖^2) * gs (a+b) (productCentre a A b B) x := by
  simp only [gs, ← exp_add, nsq, sq2, productCentre]; congr 1; field_simp; ring
lemma gs_int (h : 0 < a) : ∫ x, gs a A x = p32 (π / a) := …  -- left out, as it's much like another proof
lemma gs_ov (h : 0 < a + b) : ∫ x, gs a A x * gs b B x = ovl a b (‖A-B‖^2) := by
  simp only [gs_mul h, integral_const_mul, gs_int h, ovl]; /-> ⊢ rexp (-(a * b / (a + b)) * ‖A - B‖ ^ 2) * p32 (π / (a + b)) = p32 (π / (a + b)) * rexp (-(a * b / (a + b)) * ‖A - B‖ ^ 2) -/ ring
lemma gs_tri (h : 0 < a + b) (h' : 0 < a + b + c) : ∫ x, gs c C x * (gs a A x * gs b B x) = trif a b c (‖A-B‖^2) (‖A-C‖^2) (‖B-C‖^2) := by
  simp only [gs_mul h, mul_comm (gs c C _), mul_assoc, integral_const_mul, gs_ov h', ovl, trif]
  --> ⊢ rexp (-(a * b / (a + b)) * ‖A - B‖ ^ 2) * (p32 (π / (a + b + c)) * rexp (-((a + b) * c / (a + b + c)) * ‖productCentre a A b B - C‖ ^ 2)) = p32 (π / (a + b + c)) * rexp (-((a * (b * ‖A - B‖ ^ 2) + a * (c * ‖A - C‖ ^ 2) + b * (c * ‖B - C‖ ^ 2)) / (a + b + c)))
  rw [mul_left_comm, ← exp_add]; congr 2; simp only [nsq, sq2, productCentre]; field_simp; ring
lemma gs_kin (h : 0 < a + b) : (∑ k, ∫ x, pd (unit k) (gs a A) x * pd (unit k) (gs b B) x) / 2 = kinf a b (‖A-B‖^2) := by
  have e (A B : ℝ) : qm_slopes a A 0 b B 0 = qm_overlap a A 0 b B 0 * (2*(a*b/(a+b)) * (1-2*(a*b/(a+b))*(A-B)^2)) := by
    simp [qm_slopes, qm_overlap, qm_product, qm_expansion]; field_simp; /-> ⊢ a * b * (2 * a * b * (A - B) * (B - A) + (a + b)) = a * b * (a + b - 2 * a * b * (A - B) ^ 2) -/ ring
  rw [kinf, ← gs_ov h]
  --> ⊢ … = (∫ (x : Space), gs a A x * gs b B x) * (a * b / (a + b)) * (3 - 2 * (a * b / (a + b)) * ‖A - B‖ ^ 2)
  simp [gs_gto, gto_slopes h, gto_overlap h, Fin.sum_univ_three, Fin.prod_univ_three, e, nsq, sq2]; ring
lemma soft_eq (m : ℝ) {r : ℝ} (h : 0 ≤ r) : soft m (r^2) = softCoulomb m r := by
  simp only [soft, sqrt_sq h]; split_ifs with g
  --> g : 1 < r ^ 2 * 1099511627776  ⊢ erf (m * r) / r = softCoulomb m r
  · rw [softCoulomb_eq_erf]; rintro rfl; /-> h : 0 ≤ 0;  g : 1 < 0 ^ 2 * 1099511627776  ⊢ False -/ norm_num at g
  --> g : ¬1 < r ^ 2 * 1099511627776  ⊢ 2 * m / √π * boys 0 (m ^ 2 * r ^ 2) = softCoulomb m r
  · rw [softCoulomb_eq_boys]
lemma gs_herm (x) : gs a A x = hermiteGauss a 0 (A - x) := by rw [hermiteGauss_zero, norm_sub_rev]; rfl
lemma gs_cou (ha : 0 < a) (hb : 0 < b) : ∫ x, ∫ y, gs a A x * gs b B y / ‖x - y‖ =
    p32 (π/a) * p32 (π/b) * soft √(1/(1/a+1/b)) (‖A-B‖^2) := by
  have e : 1/(1/a+1/b) = a*b/(a+b) := by field_simp; /-> ⊢ a + b = b + a -/ ring
  have z : (0 : Fin 3 → ℕ) + 0 = ![0,0,0] := by decide
  simp only [gs_herm]
  --> ⊢ ∫ (x : Space) (y : Space), hermiteGauss a 0 (A - x) * hermiteGauss b 0 (B - y) / ‖x - y‖ = …
  rw [hermiteGauss_repulsion ha hb, soft_eq _ (norm_nonneg _), softCoulomb_eq_boys, e, sq_sqrt (by positivity), z, hermiteCoulomb_zero, nsq]
  --> ⊢ 2 * π ^ 2 * √(π / (a + b)) / (a * b) * ((-1) ^ (0 0 + 0 1 + 0 2) * ((-2 * (a * b / (a + b))) ^ 0 * boys 0 (a * b / (a + b) * ((A - B).ofLp 0 ^ 2 + (A - B).ofLp 1 ^ 2 + (A - B).ofLp 2 ^ 2)))) = p32 (π / a) * p32 (π / b) * (2 * √(a * b / (a + b)) / √π * boys 0 (a * b / (a + b) * sq2 (A.ofLp 0 - B.ofLp 0) (A.ofLp 1 - B.ofLp 1) (A.ofLp 2 - B.ofLp 2)))
  simp only [sq2, ← sq, PiLp.sub_apply, p32, sqrt_div pi_pos.le, sqrt_div (mul_pos ha hb).le, sqrt_mul ha.le, Pi.zero_apply]
  --> ⊢ 2 * π ^ 2 * (√π / √(a + b)) / (a * b) * ((-1) ^ (0 + 0 + 0) * ((-2 * (a * b / (a + b))) ^ 0 * boys 0 (a * b / (a + b) * ((A.ofLp 0 - B.ofLp 0) ^ 2 + (A.ofLp 1 - B.ofLp 1) ^ 2 + (A.ofLp 2 - B.ofLp 2) ^ 2)))) = π / a * (√π / √a) * (π / b * (√π / √b)) * (2 * (√a * √b / √(a + b)) / √π * boys 0 (a * b / (a + b) * ((A.ofLp 0 - B.ofLp 0) ^ 2 + (A.ofLp 1 - B.ofLp 1) ^ 2 + (A.ofLp 2 - B.ofLp 2) ^ 2)))
  generalize boys _ _ = t
  --> t : ℝ
  --> ⊢ … * ((-1) ^ (0 + 0 + 0) * ((-2 * (a * b / (a + b))) ^ 0 * t)) = … * (2 * (√a * √b / √(a + b)) / √π * t)
  simp; /-> ⊢ 2 * π ^ 2 * (√π / √(a + b)) / (a * b) * t = π / a * (√π / √a) * (π / b * (√π / √b)) * (2 * (√a * √b / √(a + b)) / √π * t) -/ field_simp

structure Sm (f : Space → ℝ) : Prop where
  d : ContDiff ℝ (⊤ : ℕ∞) f
  t : Trial f
  p : ∀ k, Trial (pd (unit k) f)
def SM : Submodule ℝ (Space → ℝ) where
  carrier := {f | Sm f}
  zero_mem' := by
    --> ⊢ 0 ∈ {f | Sm f}
    have h : Test (0 : Space → ℝ) := ⟨contDiff_const, .zero⟩
    exact ⟨h.smooth, h.trial, fun k => Test.trial (h.pd _)⟩
  add_mem' {f g} hf hg := ⟨hf.d.add hg.d, hf.t.add hg.t, fun k => by
    --> ⊢ Trial (pd (unit k) (f + g))
    convert (hf.p k).add (hg.p k) using 1; ext x; /-> x : Space  ⊢ pd (unit k) (f + g) x = pd (unit k) f x + pd (unit k) g x -/ exact pd_add (hf.d.differentiable (by simp) x) (hg.d.differentiable (by simp) x)⟩
  smul_mem' c f hf := ⟨hf.d.const_smul c, hf.t.const_mul c, fun k => by
    --> ⊢ Trial (pd (unit k) (c • f))
    convert (hf.p k).const_mul c using 1; ext x; /-> x : Space  ⊢ pd (unit k) (c • f) x = c * pd (unit k) f x -/ exact pd_const_mul c⟩
abbrev F := ↥SM
@[fun_prop] lemma F.tr (f : F) : Trial f.1 := f.2.t
@[fun_prop] lemma F.trp (f : F) (k) : Trial (pd (unit k) f.1) := f.2.p k
lemma F.ra (f : F) : Rapid f.1 := f.tr.rapid
@[fun_prop] lemma F.co (f : F) : Continuous f.1 := f.2.d.continuous
@[fun_prop] lemma F.di (f : F) : Differentiable ℝ f.1 := f.2.d.differentiable (by simp)
lemma F.pda (f g : F) (v x) : pd v (f+g).1 x = pd v f.1 x + pd v g.1 x := pd_add (f.di x) (g.di x)
lemma F.pds (c : ℝ) (f : F) (v x) : pd v (c • f).1 x = c * pd v f.1 x := pd_const_mul c
lemma gs_sm (h : 0 < a) : Sm (gs a A) := by
  rw [gs_gto]; /-> ⊢ Sm (gto a A 0) -/ exact ⟨by fun_prop, by fun_prop (disch := assumption), fun k => by fun_prop (disch := assumption)⟩
def GS (a : ℝ) (h : 0 < a) (A : Space) : F := ⟨gs a A, gs_sm h⟩
abbrev Bi (V : Type*) [AddCommGroup V] [Module ℝ V] := V →ₗ[ℝ] V →ₗ[ℝ] ℝ
def mkB {V : Type*} [AddCommGroup V] [Module ℝ V] (B : V → V → ℝ) (s : ∀ f g, B f g = B g f)
    (a : ∀ f g h, B (f+g) h = B f h + B g h) (m : ∀ (c : ℝ) f g, B (c • f) g = c * B f g) : Bi V :=
  LinearMap.mk₂ ℝ B a m (fun f g h => by simp only [s f, a]) (fun c f g => by simp [s f, m])
def ip : Bi F := mkB (fun f g => ∫ x, f.1 x * g.1 x) (by simp [mul_comm])
  (fun f g h => by simp [add_mul]; /-> ⊢ ∫ (x : Space), ↑f x * ↑h x + ↑g x * ↑h x = (∫ (x : Space), ↑f x * ↑h x) + ∫ (x : Space), ↑g x * ↑h x -/ exact integral_add (by fun_prop) (by fun_prop))
  (by simp [mul_assoc, integral_const_mul])
lemma ip_def (f g : F) : ip f g = ∫ x, f.1 x * g.1 x := rfl
lemma ip_comm (f g : F) : ip f g = ip g f := by simp [ip_def, mul_comm]
def pot (V : Space → ℝ) (hV : Weight V) : Bi F := mkB (fun f g => ∫ x, V x * (f.1 x * g.1 x)) (by simp [mul_comm])
  (fun f g h => by simp [add_mul, mul_add]; /-> ⊢ ∫ (x : Space), V x * (↑f x * ↑h x) + V x * (↑g x * ↑h x) = (∫ (x : Space), V x * (↑f x * ↑h x)) + ∫ (x : Space), V x * (↑g x * ↑h x) -/ exact integral_add (by fun_prop) (by fun_prop))
  (fun c f g => by rw [← integral_const_mul]; congr 1; ext; simp; /-> ⊢ V x✝ * (c * ↑f x✝ * ↑g x✝) = c * (V x✝ * (↑f x✝ * ↑g x✝)) -/ ring)
lemma pot_def (V hV) (f g : F) : pot V hV f g = ∫ x, V x * (f.1 x * g.1 x) := rfl
lemma pot_comm (V hV) (f g : F) : pot V hV f g = pot V hV g f := by simp [pot_def, mul_comm]
def kin : Bi F := mkB (fun f g => (∑ k, ∫ x, pd (unit k) f.1 x * pd (unit k) g.1 x) / 2) (by simp [mul_comm])
  (fun f g h => by simp (disch := fun_prop) only [F.pda, add_mul, integral_add, sum_add_distrib, add_div])
  (fun c f g => by simp only [F.pds, mul_assoc, integral_const_mul, ← mul_sum, mul_div_assoc])
lemma kin_def (f g : F) : kin f g = (∑ k, ∫ x, pd (unit k) f.1 x * pd (unit k) g.1 x) / 2 := rfl
lemma kin_comm (f g : F) : kin f g = kin g f := by simp [kin_def, mul_comm]
lemma kin_self (f : F) : kin f f = (∫ x, gradSq f.1 x) / 2 := by
  simp (disch := fun_prop) only [kin_def, gradSq, sq, integral_finsetSum]
def cou : Bi F := mkB (fun f g => ∫ x, ∫ y, f.1 x * g.1 y / ‖x - y‖) (posKernel_coulomb F.ra).symm
  (fun f g h => by
    --> ⊢ ∫ (x : Space) (y : Space), ↑(f + g) x * ↑h y / ‖x - y‖ = (∫ (x : Space) (y : Space), ↑f x * ↑h y / ‖x - y‖) + ∫ (x : Space) (y : Space), ↑g x * ↑h y / ‖x - y‖
    have e (f g : F) := integral_prod _ (Electrostatics.integrable f.ra g.ra)
    --> e : ∀ (f g : F), ∫ (z : Space × Space), ↑f z.1 * ↑g z.2 / ‖z.1 - z.2‖ ∂volume.prod volume = ∫ (x : Space) (y : Space), ↑f (x, y).1 * ↑g (x, y).2 / ‖(x, y).1 - (x, y).2‖
    simp only [] at e
    --> e : ∀ (f g : F), … = ∫ (x : Space) (y : Space), ↑f x * ↑g y / ‖x - y‖
    simp only [← e]; simp [add_mul, add_div]
    --> ⊢ ∫ (z : Space × Space), ↑f z.1 * ↑h z.2 / ‖z.1 - z.2‖ + ↑g z.1 * ↑h z.2 / ‖z.1 - z.2‖ ∂volume.prod volume = ∫ (z : Space × Space), ↑f z.1 * ↑h z.2 / ‖z.1 - z.2‖ ∂volume.prod volume + ∫ (z : Space × Space), ↑g z.1 * ↑h z.2 / ‖z.1 - z.2‖ ∂volume.prod volume
    exact integral_add (Electrostatics.integrable f.ra h.ra) (Electrostatics.integrable g.ra h.ra))
  (by simp [mul_assoc, mul_div_assoc, integral_const_mul])
lemma cou_def (f g : F) : cou f g = ∫ x, ∫ y, f.1 x * g.1 y / ‖x - y‖ := rfl
lemma cou_comm (f g : F) : cou f g = cou g f := (posKernel_coulomb F.ra).symm f g

@[fun_prop] lemma F.lap (f : F) : Rapid (lap f.1) := by
  exact Rapid.sum _ fun k _ => by have := f.trp k; /-> k : Fin 3;  x✝ : k ∈ univ;  this : Trial (pd (unit k) ↑f)  ⊢ Rapid (pd (unit k) (pd (unit k) ↑f)) -/ fun_prop
lemma lap_kin (f g : F) : ∫ x, g.1 x * lap f.1 x = -2 * kin g f := by
  simp only [lap, mul_sum, kin_def]
  --> ⊢ ∫ (x : Space), ∑ i, ↑g x * pd (unit i) (pd (unit i) ↑f) x = -2 * ((∑ k, ∫ (x : Space), pd (unit k) (↑g) x * pd (unit k) (↑f) x) / 2)
  rw [integral_finsetSum _ (fun k _ => by have := f.trp k; /-> k : Fin 3;  x✝ : k ∈ univ;  this : Trial (pd (unit k) ↑f)  ⊢ Integrable (fun x => ↑g x * pd (unit k) (pd (unit k) ↑f) x) volume -/ fun_prop)]
  --> ⊢ ∑ i, ∫ (a : Space), ↑g a * pd (unit i) (pd (unit i) ↑f) a = …
  simp only [by_parts g.tr.tempered (f.trp _), sum_neg_distrib]; /-> ⊢ -∑ x, ∫ (x_1 : Space), pd (unit x) (↑g) x_1 * pd (unit x) (↑f) x_1 = -2 * ((∑ x, ∫ (x_1 : Space), pd (unit x) (↑g) x_1 * pd (unit x) (↑f) x_1) / 2) -/ ring
lemma lap_gs (x) : lap (gs a A) x = (4*a^2*‖x-A‖^2 - 6*a) * gs a A x := by
  rw [gs_gto, lap_gto, nsq]; simp [gto, Fin.sum_univ_three, Fin.prod_univ_three, sq2]; ring
lemma fub {f w : Space → ℝ} {K : ℝ → Space → ℝ} {m : ℝ} (hm : 0 ≤ m) (hf : Measurable f) (hK : Continuous K.uncurry)
    (hw : Integrable fun y => w y * f y) (h : ∀ t ∈ Set.Ioc 0 m, ∀ y, |K t y| ≤ w y) :
    ∫ y, (∫ t in 0..m, K t y) * f y = ∫ t in 0..m, ∫ y, K t y * f y := by
  simp only [intervalIntegral.integral_of_le hm, ← integral_mul_const]
  --> ⊢ ∫ (y : Space), ∫ (a : ℝ) in Set.Ioc 0 m, K a y * f y ∂volume = ∫ (t : ℝ) in Set.Ioc 0 m, ∫ (y : Space), K t y * f y ∂volume
  refine (integral_integral_swap ?_).symm
  --> ⊢ Integrable (Function.uncurry fun a y => K a y * f y) ((volume.restrict (Set.Ioc 0 m)).prod volume)
  refine (hw.comp_snd _).mono (hK.measurable.mul (hf.comp measurable_snd)).aestronglyMeasurable ?_
  --> ⊢ ∀ᵐ (a : ℝ × Space) ∂… volume, ‖Function.uncurry (fun a y => K a y * f y) a‖ ≤ ‖w a.2 * f a.2‖
  filter_upwards [Measure.quasiMeasurePreserving_fst.ae (ae_restrict_mem measurableSet_Ioc)] with p hp
  --> p : ℝ × Space;  hp : p.1 ∈ Set.Ioc 0 m
  --> ⊢ ‖Function.uncurry (fun a y => K a y * f y) p‖ ≤ ‖w p.2 * f p.2‖
  simp only [Function.uncurry, norm_mul]
  --> ⊢ ‖K p.1 p.2‖ * ‖f p.2‖ ≤ ‖w p.2‖ * ‖f p.2‖
  exact mul_le_mul_of_nonneg_right ((h _ hp _).trans (le_abs_self _)) (norm_nonneg _)
lemma green_soft (f : F) (A : Space) {m : ℝ} (hm : 0 < m) :
    ∫ y, softCoulomb m ‖y - A‖ * lap f.1 y = -4 / √π * ∫ z, gs 1 0 z * f.1 (m⁻¹ • z + A) := by
  have h1 := fub (K := fun t y => gs (t^2) A y) (w := fun _ => 1) hm.le f.lap.measurable (by unfold gs; fun_prop) (by fun_prop)
    (fun t _ y => by rw [abs_of_pos (gs_pos y)]; /-> t : ℝ;  x✝ : t ∈ Set.Ioc 0 m;  y : Space  ⊢ gs (t ^ 2) A y ≤ 1 -/ exact gs_le (sq_nonneg _) _)
  --> h1 : ∫ (y : Space), (∫ (t : ℝ) in 0..m, gs (t ^ 2) A y) * lap (↑f) y = ∫ (t : ℝ) in 0..m, ∫ (y : Space), gs (t ^ 2) A y * lap (↑f) y
  have h2 := fub (K := fun t y => (4*(t^2)^2*‖y-A‖^2 - 6*t^2) * gs (t^2) A y) (w := fun y => 4*(m^2)^2*‖y-A‖^2 + 6*m^2) hm.le f.co.measurable (by unfold gs; fun_prop) (by fun_prop)
    (fun t ⟨h0, ht⟩ y => by
      --> t : ℝ;  x✝ : t ∈ Set.Ioc 0 m;  y : Space;  h0 : 0 < t;  ht : t ≤ m
      --> ⊢ |(4 * (t ^ 2) ^ 2 * ‖y - A‖ ^ 2 - 6 * t ^ 2) * gs (t ^ 2) A y| ≤ 4 * (m ^ 2) ^ 2 * ‖y - A‖ ^ 2 + 6 * m ^ 2
      rw [abs_mul, abs_of_pos (gs_pos y)]; grw [gs_le (sq_nonneg _), abs_sub, mul_one, abs_of_nonneg (by positivity), abs_of_nonneg (by positivity)]; /-> ⊢ 4 * (t ^ 2) ^ 2 * ‖y - A‖ ^ 2 + 6 * t ^ 2 ≤ 4 * (m ^ 2) ^ 2 * ‖y - A‖ ^ 2 + 6 * m ^ 2 -/ gcongr)
  --> h2 : ∫ (y : Space), (∫ (t : ℝ) in 0..m, (4 * (t ^ 2) ^ 2 * ‖y - A‖ ^ 2 - 6 * t ^ 2) * gs (t ^ 2) A y) * ↑f y = ∫ (t : ℝ) in 0..m, ∫ (y : Space), (4 * (t ^ 2) ^ 2 * ‖y - A‖ ^ 2 - 6 * t ^ 2) * gs (t ^ 2) A y * ↑f y
  have h3 (y) : ∫ t in 0..m, (4*(t^2)^2*‖y-A‖^2 - 6*t^2) * gs (t^2) A y = -2*m^3 * gs (m^2) A y := by
    unfold gs
    --> ⊢ ∫ (t : ℝ) in 0..m, … * rexp (-t ^ 2 * ‖y - A‖ ^ 2) = -2 * m ^ 3 * rexp (-m ^ 2 * ‖y - A‖ ^ 2)
    rw [intervalIntegral.integral_eq_sub_of_hasDerivAt (f := fun t => -2*t^3*exp (-t^2*‖y-A‖^2)) _ (Continuous.intervalIntegrable (by fun_prop) _ _)]
    --> ⊢ … - -2 * 0 ^ 3 * rexp (-0 ^ 2 * ‖y - A‖ ^ 2) = -2 * m ^ 3 * rexp (-m ^ 2 * ‖y - A‖ ^ 2)
    · simp
    --> ⊢ ∀ x ∈ Set.uIcc 0 m, HasDerivAt (fun t => -2 * t ^ 3 * rexp (-t ^ 2 * ‖y - A‖ ^ 2)) ((4 * (x ^ 2) ^ 2 * ‖y - A‖ ^ 2 - 6 * x ^ 2) * rexp (-x ^ 2 * ‖y - A‖ ^ 2)) x
    intro t _
    --> t : ℝ;  a✝ : t ∈ Set.uIcc 0 m
    --> ⊢ HasDerivAt … ((4 * (t ^ 2) ^ 2 * ‖y - A‖ ^ 2 - 6 * t ^ 2) * rexp (-t ^ 2 * ‖y - A‖ ^ 2)) t
    exact (((hasDerivAt_pow 3 t).const_mul (-2)).mul ((hasDerivAt_pow 2 t).neg.mul_const (‖y-A‖^2)).exp).congr_deriv (by simp; /-> ⊢ -(2 * (3 * t ^ 2) * rexp (-(t ^ 2 * ‖y - A‖ ^ 2))) + 2 * t ^ 3 * (rexp (-(t ^ 2 * ‖y - A‖ ^ 2)) * (2 * t * ‖y - A‖ ^ 2)) = … * rexp (-(t ^ 2 * ‖y - A‖ ^ 2)) -/ ring)
  have h4 : ∫ y, (∫ t in 0..m, gs (t^2) A y) * lap f.1 y = -2*m^3 * ∫ y, gs (m^2) A y * f.1 y := by
    simp only [h3] at h2
    --> h2 : ∫ (y : Space), -2 * m ^ 3 * gs (m ^ 2) A y * ↑f y = …
    rw [h1, ← integral_const_mul]; simp only [← mul_assoc]; rw [h2]
    --> ⊢ ∫ (t : ℝ) in 0..m, ∫ (y : Space), gs (t ^ 2) A y * lap (↑f) y = ∫ (t : ℝ) in 0..m, ∫ (y : Space), (4 * (t ^ 2) ^ 2 * ‖y - A‖ ^ 2 - 6 * t ^ 2) * gs (t ^ 2) A y * ↑f y
    simp only [intervalIntegral.integral_of_le hm.le]
    --> ⊢ ∫ (t : ℝ) in Set.Ioc 0 m, … ∂volume = ∫ (t : ℝ) in Set.Ioc 0 m, … ∂volume
    refine setIntegral_congr_fun measurableSet_Ioc fun t ht => ?_
    --> t : ℝ;  ht : t ∈ Set.Ioc 0 m
    --> ⊢ ∫ (y : Space), gs (t ^ 2) A y * lap (↑f) y = ∫ (y : Space), (4 * (t ^ 2) ^ 2 * ‖y - A‖ ^ 2 - 6 * t ^ 2) * gs (t ^ 2) A y * ↑f y
    have := lap_kin f (GS (t^2) (pow_pos ht.1 2) A)
    --> this : ∫ (x : Space), ↑(GS (t ^ 2) ⋯ A) x * lap (↑f) x = -2 * (kin (GS (t ^ 2) ⋯ A)) f
    rw [kin_comm, ← lap_kin] at this
    --> this : ∫ (x : Space), ↑(GS (t ^ 2) ⋯ A) x * lap (↑f) x = ∫ (x : Space), ↑f x * lap (↑(GS (t ^ 2) ⋯ A)) x
    simpa only [GS, lap_gs, mul_comm (f.1 _)] using this
  have h5 := Measure.integral_comp_inv_smul_of_nonneg volume (fun y : Space => gs (m^2) A (y+A) * f.1 (y+A)) hm.le
  --> h5 : ∫ (x : Space), gs (m ^ 2) A (m⁻¹ • x + A) * ↑f (m⁻¹ • x + A) = m ^ Module.finrank ℝ Space • ∫ (x : Space), gs (m ^ 2) A (x + A) * ↑f (x + A)
  rw [integral_add_right_eq_self (fun y => gs (m^2) A y * f.1 y)] at h5
  --> h5 : … = m ^ Module.finrank ℝ Space • ∫ (x : Space), gs (m ^ 2) A x * ↑f x ∂volume
  have h6 (z : Space) : gs (m^2) A (m⁻¹ • z + A) = gs 1 0 z := by simp [gs, norm_smul, mul_pow, hm.ne']
  simp only [h6] at h5
  --> h5 : ∫ (x : Space), gs 1 0 x * ↑f (m⁻¹ • x + A) = …
  rw [h5]; simp only [softCoulomb, mul_assoc, integral_const_mul]
  --> ⊢ 2 / √π * ∫ (a : Space), (∫ (t : ℝ) in 0..m, rexp (-t ^ 2 * ‖a - A‖ ^ 2)) * lap (↑f) a = -4 / √π * m ^ Module.finrank ℝ Space • ∫ (x : Space), gs (m ^ 2) A x * ↑f x ∂volume
  erw [h4]; simp; /-> ⊢ -(2 / √π * (2 * m ^ 3 * ∫ (y : Space), gs (m ^ 2) A y * ↑f y)) = -4 / √π * (m ^ 3 * ∫ (y : Space), gs (m ^ 2) A y * ↑f y ∂volume) -/ ring
lemma green (f : F) (A : Space) : ∫ y, 1 / ‖y - A‖ * lap f.1 y = -4 * π * f.1 A := by
  have ap : ∀ᵐ y : Space, 0 < ‖y - A‖ := (volume.ae_ne A).mono fun y => norm_sub_pos_iff.2
  have i : Integrable fun y => 1 / ‖y - A‖ * lap f.1 y := by fun_prop
  have t1 : Tendsto (fun m => ∫ y, softCoulomb m ‖y - A‖ * lap f.1 y) atTop (𝓝 _) :=
    tendsto_integral_filter_of_dominated_convergence _ (.of_forall fun m => (Continuous.aestronglyMeasurable (by fun_prop)).mul f.lap.integrable.1)
      ((eventually_ge_atTop 0).mono fun m hm => ap.mono fun y hy => by
        --> m : ℝ;  hm : 0 ≤ m;  y : Space;  hy : 0 < ‖y - A‖
        --> ⊢ ‖softCoulomb m ‖y - A‖ * lap (↑f) y‖ ≤ ‖1 / ‖y - A‖ * lap (↑f) y‖
        simp only [norm_mul]; gcongr; rw [norm_of_nonneg (softCoulomb_nonneg hm _)]; exact (softCoulomb_le _ hy).trans (le_abs_self _)) i.norm
      (ap.mono fun y hy => (tendsto_softCoulomb hy).mul_const (lap f.1 y))
  --> t1 : Tendsto (fun m => ∫ (y : Space), softCoulomb m ‖y - A‖ * lap (↑f) y) atTop (𝓝 (∫ (a : Space), 1 / ‖a - A‖ * lap (↑f) a))
  obtain ⟨C, hC⟩ := f.ra.decay 0
  --> C : ℝ;  hC : ∀ (x : Space), (1 + ‖x‖) ^ 0 * |↑f x| ≤ C
  have t2 : Tendsto (fun m : ℝ => ∫ z, gs 1 0 z * f.1 (m⁻¹ • z + A)) atTop (𝓝 (∫ z, gs 1 0 z * f.1 A)) :=
    tendsto_integral_filter_of_dominated_convergence (fun z => gs 1 0 z * C) (.of_forall fun m => Continuous.aestronglyMeasurable (by fun_prop))
      (.of_forall fun m => .of_forall fun z => by
        --> m : ℝ;  z : Space  ⊢ ‖gs 1 0 z * ↑f (m⁻¹ • z + A)‖ ≤ gs 1 0 z * C
        rw [norm_mul, norm_of_nonneg (gs_pos _).le]; /-> ⊢ gs 1 0 z * ‖↑f (m⁻¹ • z + A)‖ ≤ gs 1 0 z * C -/ exact mul_le_mul_of_nonneg_left (by simpa using hC _) (gs_pos _).le)
      ((gs_trial one_pos).rapid.integrable.mul_const _) (.of_forall fun z => .const_mul _ ((f.co.tendsto _).comp (by
        --> z : Space  ⊢ Tendsto (fun n => n⁻¹ • z + A) atTop (𝓝 A)
        simpa using ((tendsto_inv_atTop_zero (𝕜 := ℝ)).smul_const z).add_const A)))
  rw [tendsto_nhds_unique (t1.congr' ((eventually_gt_atTop 0).mono fun m => green_soft f A)) (t2.const_mul _), integral_mul_const, gs_int one_pos]
  --> ⊢ -4 / √π * (p32 (π / 1) * ↑f A) = -4 * π * ↑f A
  simp [p32]; /-> ⊢ -4 / √π * (π * √π * ↑f A) = -(4 * π * ↑f A) -/ field_simp
lemma dual (r f : F) : 2 * ip r f - cou r r / (2*π) ≤ kin f f := by
  have h := coulomb_tangent_le r.ra (f.lap.const_mul (-1/2))
  --> h : (2 * ∫ (x : Space) (y : Space), ↑r x * (-1 / 2 * lap (↑f) y) / ‖x - y‖) - ∫ (x : Space) (y : Space), -1 / 2 * lap (↑f) x * (-1 / 2 * lap (↑f) y) / ‖x - y‖ ≤ ∫ (x : Space) (y : Space), ↑r x * ↑r y / ‖x - y‖
  have e (c : ℝ) (x) : ∫ y, c * (-1/2 * lap f.1 y) / ‖x - y‖ = 2*π * (c * f.1 x) := by
    calc _ = -c/2 * ∫ y, 1 / ‖y - x‖ * lap f.1 y := by rw [← integral_const_mul]; congr 1; ext y; rw [norm_sub_rev]; /-> y : Space  ⊢ c * (-1 / 2 * lap (↑f) y) / ‖y - x‖ = -c / 2 * (1 / ‖y - x‖ * lap (↑f) y) -/ ring
      _ = _ := by rw [green]; /-> ⊢ -c / 2 * (-4 * π * ↑f x) = 2 * π * (c * ↑f x) -/ ring
  simp only [e] at h
  --> h : (2 * ∫ (x : Space), 2 * π * (↑r x * ↑f x)) - ∫ (x : Space), 2 * π * (-1 / 2 * lap (↑f) x * ↑f x) ≤ …
  simp only [mul_assoc, integral_const_mul, mul_comm (lap _ _), lap_kin, ← ip_def, ← cou_def] at h
  --> h : 2 * (2 * (π * (ip r) f)) - 2 * (π * (-1 / 2 * (-2 * (kin f) f))) ≤ (cou r) r
  rw [sub_le_comm, le_div_iff₀ (by positivity)]; /-> ⊢ (2 * (ip r) f - (kin f) f) * (2 * π) ≤ (cou r) r -/ linarith
end My
end
end

-- Module Rad
def Rad.Facts : Prop :=
  (((0 : ℕ) < (Numerics.«rsteps»)) ∧ ((1 : ℝ) ≤ (Numerics.«mesh» (Numerics.«rsteps»)))) ∧
  (∀ «m» : ℕ, «m» < (4 : ℕ) → (((0 : ℝ) ≤ (Numerics.«ry» «m»)) ∧ (((0 : ℝ) ≤ (Numerics.«rz» «m»)) ∧ ((0 : ℝ) ≤ (Numerics.«rtail» «m» (Numerics.«mesh» (Numerics.«rsteps»))))))) ∧
  (∀ «m» : ℕ, «m» < (4 : ℕ) → (∀ «i» : ℕ, «i» < (Numerics.«rsteps») → ((0 : ℝ) ≤ (Numerics.«rcell» «m» (Numerics.«mesh» «i») (Numerics.«mesh» («i» + (1 : ℕ))))))) ∧
  True
section
noncomputable section
namespace My
open QM Finset Numerics Real
def vv (r : ℝ) : ℝ := exp (-0.11 * r) * cos (0.11 * r) / r
lemma ra_pos (m j) : 0 < ra m j := lt_max_of_lt_left (by norm_num)
lemma rad (H : Rad.Facts) {m : ℕ} (hm : m < 4) {x : ℝ} (hx : 0 < x) :
    0 ≤ rsg m * vv x + ry m / x^2 + rz m / x + (rB m + ∑ j ∈ range (rn m), rc m j * exp (-ra m j * x^2)) := by
  obtain ⟨⟨h0, h1⟩, h2, h3, -⟩ := H
  --> h0 : 0 < rsteps;  h1 : 1 ≤ mesh rsteps;  h2 : ∀ m < 4, 0 ≤ ry m ∧ 0 ≤ rz m ∧ 0 ≤ rtail m (mesh rsteps)
  --> h3 : ∀ m < 4, ∀ i < rsteps, 0 ≤ rcell m (mesh i) (mesh (i + 1))
  obtain ⟨hy, hz, ht⟩ : _ ∧ _ ∧ _ := by simpa only [and_assoc] using h2 m hm
  --> hy : 0 ≤ ry m;  hz : 0 ≤ rz m;  ht : 0 ≤ rtail m (mesh rsteps)
  have sg (t : ℝ) : -|t| ≤ rsg m * t := by unfold rsg; /-> ⊢ -|t| ≤ (if m % 2 = 0 then 1 else -1) * t -/ split_ifs <;> linarith [neg_abs_le t, le_abs_self t]
  have mo (j) {r R : ℝ} (h : 0 ≤ r) (g : r ≤ R) : exp (-ra m j * R^2) ≤ exp (-ra m j * r^2) := by
    have := ra_pos m j; simp only [neg_mul]; /-> this : 0 < ra m j  ⊢ rexp (-(ra m j * R ^ 2)) ≤ rexp (-(ra m j * r ^ 2)) -/ gcongr
  rcases le_total x (mesh rsteps) with h | h
  --> h : x ≤ mesh rsteps
  · obtain ⟨i, hi, a, b⟩ := exists_mesh_cell mesh h0 ⟨by simpa [mesh] using hx.le, h⟩
    --> i : ℕ;  hi : i < rsteps;  a : mesh i ≤ x;  b : x ≤ mesh (i + 1)
    have c := h3 m hm i hi
    --> c : 0 ≤ rcell m (mesh i) (mesh (i + 1))
    have r0 : 0 ≤ mesh i := div_nonneg (sub_nonneg.2 (one_le_exp (by positivity))) (by norm_num)
    generalize mesh i = r, mesh (i+1) = R at a b c r0
    --> r R : ℝ;  a : r ≤ x;  b : x ≤ R;  c : 0 ≤ rcell m r R;  r0 : 0 ≤ r
    simp only [rcell] at c
    --> c : 0 ≤ rsg m * (rexp (-0.11 * r) * cos (0.11 * r)) - 0.22 * (R - r) + ry m / R + rz m + min (r * (rB m + ∑ j ∈ range (rn m), rc m j * rexp (-ra m j * if rc m j < 0 then r ^ 2 else R ^ 2))) (R * (rB m + ∑ j ∈ range (rn m), rc m j * rexp (-ra m j * if rc m j < 0 then r ^ 2 else R ^ 2)))
    have s : ∑ j ∈ range (rn m), rc m j * exp (-ra m j * if rc m j < 0 then r^2 else R^2) ≤ ∑ j ∈ range (rn m), rc m j * exp (-ra m j * x^2) :=
      sum_le_sum fun j _ => by split_ifs <;> nlinarith [mo j r0 a, mo j hx.le b]
    have mi (s : ℝ) : min (r*s) (R*s) ≤ x*s := by
      rcases le_total 0 s with g | g
      --> g : 0 ≤ s
      exacts [min_le_of_left_le (by nlinarith), min_le_of_right_le (by nlinarith)]
    have y : ry m / R ≤ ry m / x := by gcongr
    grw [mi, s, y] at c
    --> c : 0 ≤ … + ry m / x + rz m + x * (rB m + ∑ j ∈ range (rn m), rc m j * rexp (-ra m j * x ^ 2))
    have l := norm_image_sub_le_of_norm_deriv_le_segment' (a := r) (b := x) (C := 0.22) (f := fun t => exp (-0.11*t) * cos (0.11*t))
      (fun t _ => (((hasDerivAt_id' t).const_mul (-0.11)).exp.mul ((hasDerivAt_id' t).const_mul 0.11).cos).hasDerivWithinAt) (fun t ht => by
        --> t : ℝ;  ht : t ∈ Set.Ico r x
        --> ⊢ ‖rexp (-0.11 * t) * (-0.11 * 1) * cos (0.11 * t) + rexp (-0.11 * t) * (-sin (0.11 * t) * (0.11 * 1))‖ ≤ 0.22
        have e : |exp (-0.11*t)| ≤ 1 := by rw [abs_exp, exp_le_one_iff]; /-> ⊢ -0.11 * t ≤ 0 -/ linarith [ht.1]
        grw [norm_add_le]; simp only [norm_eq_abs, abs_mul, abs_neg]; grw [e, abs_cos_le_one, abs_sin_le_one]; norm_num) x ⟨a, le_rfl⟩
    --> l : ‖rexp (-0.11 * x) * cos (0.11 * x) - rexp (-0.11 * r) * cos (0.11 * r)‖ ≤ 0.22 * (x - r)
    have l2 := (neg_le_neg l).trans (sg _)
    --> l2 : -(0.22 * (x - r)) ≤ rsg m * (rexp (-0.11 * x) * cos (0.11 * x) - rexp (-0.11 * r) * cos (0.11 * r))
    have k (E S : ℝ) : rsg m * (E/x) + ry m / x^2 + rz m / x + S = (rsg m * E + ry m / x + rz m + x * S) / x := by field_simp
    rw [vv, k]; /-> ⊢ 0 ≤ (rsg m * (rexp (-0.11 * x) * cos (0.11 * x)) + ry m / x + rz m + x * …) / x -/ exact div_nonneg (by linarith) hx.le
  --> h : mesh rsteps ≤ x
  · generalize mesh rsteps = r at h h1 ht
    --> r : ℝ;  h : r ≤ x;  h1 : 1 ≤ r;  ht : 0 ≤ rtail m r
    have s : ∑ j ∈ range (rn m), min (rc m j) 0 * exp (-ra m j * r^2) ≤ ∑ j ∈ range (rn m), rc m j * exp (-ra m j * x^2) :=
      sum_le_sum fun j _ => (mul_le_mul_of_nonpos_left (mo j (by linarith) h) (min_le_right _ _)).trans (by gcongr; /-> j : ℕ;  x✝ : j ∈ range (rn m)  ⊢ min (rc m j) 0 ≤ rc m j -/ simp)
    have : |vv x| ≤ exp (-0.11*r) := by
      rw [vv, abs_div, abs_mul, abs_exp, abs_of_pos hx]; grw [abs_cos_le_one, div_le_self (by positivity) (h1.trans h), mul_one, exp_le_exp]; /-> ⊢ -0.11 * x ≤ -0.11 * r -/ linarith
    have : 0 ≤ ry m / x^2 + rz m / x := by positivity
    unfold rtail at ht; /-> ht : 0 ≤ rB m + ∑ j ∈ range (rn m), min (rc m j) 0 * rexp (-ra m j * r ^ 2) - rexp (-0.11 * r) -/ linarith [sg (vv x)]
lemma theta_le {b : ℝ} (hb : 0 < b) (t : ℝ) (S : Finset ℤ) : ∑ i ∈ S, exp (-b * (i - t)^2) ≤ theta b := by
  have q1 : exp (-π^2/b) < 1 := exp_lt_one_iff.2 (by rw [neg_div, neg_lt_zero]; /-> ⊢ 0 < π ^ 2 / b -/ positivity)
  set q := exp (-π^2/b) with hq
  have q0 : 0 < q := exp_pos _
  have g := hasSum_geometric_of_lt_one q0.le q1
  --> g : HasSum (fun n => q ^ n) (1 - q)⁻¹
  have gz : HasSum (fun n : ℤ => q ^ n.natAbs) ((1-q)⁻¹ + (1-q)⁻¹ - q^0) := HasSum.of_nat_of_neg (by simpa using g) (by simpa using g)
  have ha : 0 < b / π := by positivity
  have P := Complex.tsum_exp_neg_quadratic (a := ((b/π : ℝ) : ℂ)) ha ((b*t/π : ℝ) : ℂ)
  --> P : ∑' (n : ℤ), Complex.exp (-↑π * ↑(b / π) * ↑n ^ 2 + 2 * ↑π * ↑(b * t / π) * ↑n) = 1 / ↑(b / π) ^ (1 / 2) * ∑' (n : ℤ), Complex.exp (-↑π / ↑(b / π) * (↑n + Complex.I * ↑(b * t / π)) ^ 2)
  have p0 : (π : ℂ) ≠ 0 := by simp
  have b0 : (b : ℂ) ≠ 0 := by simp [hb.ne']
  have e (n : ℤ) : Complex.exp (-π * ((b/π : ℝ) : ℂ) * n^2 + 2*π*((b*t/π : ℝ) : ℂ)*n) = ((exp (b*t^2) * exp (-b*(n-t)^2) : ℝ) : ℂ) := by
    rw [← exp_add]; push_cast; congr 1; field_simp; /-> ⊢ ↑n * (-↑n + 2 * ↑t) = ↑t ^ 2 + -(↑n - ↑t) ^ 2 -/ ring
  have sm : Summable fun n : ℤ => exp (-b*(n-t)^2) := by
    refine (HurwitzZeta.hasSum_int_evenKernel (-t) ha).summable.congr fun n => ?_
    --> n : ℤ  ⊢ rexp (-π * (↑n + -t) ^ 2 * (b / π)) = rexp (-b * (↑n - t) ^ 2)
    congr 1; field_simp; /-> ⊢ -(↑n + -t) ^ 2 = -(↑n - t) ^ 2 -/ ring
  have B := tsum_of_norm_bounded (f := fun n : ℤ => Complex.exp (-π / ((b/π : ℝ) : ℂ) * (n + Complex.I * ((b*t/π : ℝ) : ℂ))^2)) (gz.mul_left (exp (b*t^2))) fun n => by
    --> n : ℤ
    --> ⊢ ‖Complex.exp (-↑π / ↑(b / π) * (↑n + Complex.I * ↑(b * t / π)) ^ 2)‖ ≤ rexp (b * t ^ 2) * q ^ n.natAbs
    rw [Complex.norm_exp, hq, ← exp_nat_mul, ← exp_add, exp_le_exp, ← Complex.ofReal_neg, ← Complex.ofReal_div, Complex.re_ofReal_mul]
    --> ⊢ -π / (b / π) * ((↑n + Complex.I * ↑(b * t / π)) ^ 2).re ≤ b * t ^ 2 + ↑n.natAbs * (-π ^ 2 / b)
    have r (s : ℝ) : ((n + Complex.I * s)^2).re = (n:ℝ)^2 - s^2 := by simp [sq]
    have l : (n.natAbs : ℝ) ≤ (n:ℝ)^2 := by rw [← Int.cast_natCast]; /-> ⊢ ↑↑n.natAbs ≤ ↑n ^ 2 -/ exact_mod_cast Int.natAbs_le_self_sq n
    rw [r]; field_simp; /-> ⊢ -(π ^ 2 * ↑n ^ 2 - b ^ 2 * t ^ 2) ≤ b ^ 2 * t ^ 2 + -(π ^ 2 * ↑n.natAbs) -/ nlinarith [mul_le_mul_of_nonneg_left l (sq_nonneg π)]
  --> B : ‖∑' (i : ℤ), Complex.exp (-↑π / ↑(b / π) * (↑i + Complex.I * ↑(b * t / π)) ^ 2)‖ ≤ rexp (b * t ^ 2) * ((1 - q)⁻¹ + (1 - q)⁻¹ - q ^ 0)
  simp only [e, ← Complex.ofReal_tsum, tsum_mul_left] at P
  --> P : ↑(rexp (b * t ^ 2) * ∑' (x : ℤ), rexp (-b * (↑x - t) ^ 2)) = …
  have N := congrArg norm P
  --> N : ‖↑(rexp (b * t ^ 2) * ∑' (x : ℤ), rexp (-b * (↑x - t) ^ 2))‖ = ‖1 / ↑(b / π) ^ (1 / 2) * ∑' (n : ℤ), Complex.exp (-↑π / ↑(b / π) * (↑n + Complex.I * ↑(b * t / π)) ^ 2)‖
  rw [Complex.norm_real, norm_mul (1 / _), norm_div, Complex.norm_cpow_eq_rpow_re_of_pos ha] at N
  --> N : ‖rexp (b * t ^ 2) * …‖ = ‖1‖ / (b / π) ^ (1 / 2).re * ‖…‖
  have M := (le_abs_self _).trans N.le
  --> M : rexp (b * t ^ 2) * ∑' (x : ℤ), rexp (-b * (↑x - t) ^ 2) ≤ ‖1‖ / (b / π) ^ (1 / 2).re * ‖∑' (n : ℤ), Complex.exp (-↑π / ↑(b / π) * (↑n + Complex.I * ↑(b * t / π)) ^ 2)‖
  grw [B] at M
  --> M : … ≤ ‖1‖ / (b / π) ^ (1 / 2).re * (rexp (b * t ^ 2) * ((1 - q)⁻¹ + (1 - q)⁻¹ - q ^ 0))
  refine (sm.sum_le_tsum S fun _ _ => (exp_pos _).le).trans (le_of_mul_le_mul_left (M.trans_eq ?_) (exp_pos _))
  --> ⊢ ‖1‖ / (b / π) ^ (1 / 2).re * (rexp (b * t ^ 2) * ((1 - q)⁻¹ + (1 - q)⁻¹ - q ^ 0)) = rexp (b * t ^ 2) * theta b
  have : (1/2 : ℂ).re = 1/2 := by norm_num
  simp only [this, ← sqrt_eq_rpow, theta, ← hq, norm_one, sqrt_div hb.le, sqrt_div pi_pos.le]
  --> ⊢ 1 / (√b / √π) * … = rexp (b * t ^ 2) * (√π / √b * ((1 + q) / (1 - q)))
  have : 1 - q ≠ 0 := by linarith
  field_simp; /-> ⊢ 1 + 1 - (1 - q) = 1 + q -/ ring

def Sys := screened vv 20 10 nuclei
lemma vv_le (r : ℝ) (h : 0 ≤ r) : |vv r| ≤ 1 / r := by
  rw [vv, abs_div, abs_mul, abs_exp, abs_of_nonneg h]; gcongr
  --> ⊢ rexp (-0.11 * r) * |cos (0.11 * r)| ≤ 1
  grw [abs_cos_le_one, mul_one, exp_le_one_iff]; /-> ⊢ -0.11 * r ≤ 0 -/ linarith
@[fun_prop] lemma vv_m : Measurable vv := by unfold vv; fun_prop
@[fun_prop] lemma w1 (R : Space) : Weight fun x : Space => vv ‖x - R‖ :=
  Weight.mono (g := fun x => 1 / ‖x - R‖) (by fun_prop) (Measurable.aestronglyMeasurable (by fun_prop)) fun _ => vv_le _ (norm_nonneg _)
lemma m1 {n} (i : Fin n) (R : Space) : Mild fun x : Config n => vv ‖x i - R‖ :=
  Mild.mono (W := fun x => 1 / ‖x i - R‖) (by fun_prop) (Measurable.aestronglyMeasurable (by fun_prop)) fun _ => (vv_le _ (norm_nonneg _)).trans (le_abs_self _)
lemma m2 {n} (i j : Fin n) : Mild fun x : Config n => vv ‖x i - x j‖ :=
  Mild.mono (W := fun x => 1 / ‖x i - x j‖) (by fun_prop) (Measurable.aestronglyMeasurable (by fun_prop)) fun _ => (vv_le _ (norm_nonneg _)).trans (le_abs_self _)
def pt (X : ℕ → ℝ) : Space := !₂[X 0, X 1, X 2]
def ns (f : ℝ → ℝ) (x : Space) : ℝ := ∑ a ∈ range 4, nZ a * f ‖x - pt (nX a)‖
lemma nuc_eq : nuclei = nucleiOf 4 nZ nX := rfl
lemma pot_eq (x) : Sys.potential x = Enn + ∑ i, ((∑ j ∈ Iio i, vv ‖x i - x j‖) - ns vv (x i)) := by
  have e (a b) : vv ‖pt (nX a) - pt (nX b)‖ = vnn a b := by rw [← sqrt_sq (norm_nonneg _), nsq]; /-> ⊢ vv √(sq2 ((pt (nX a)).ofLp 0 - (pt (nX b)).ofLp 0) ((pt (nX a)).ofLp 1 - (pt (nX b)).ofLp 1) ((pt (nX a)).ofLp 2 - (pt (nX b)).ofLp 2)) = vnn a b -/ rfl
  have : screenedRepulsion vv nuclei = Enn := by
    change screenedRepulsion vv [(nZ 0, pt (nX 0)), (nZ 1, pt (nX 1)), (nZ 2, pt (nX 2)), (nZ 3, pt (nX 3))] = _
    --> ⊢ screenedRepulsion vv [(nZ 0, pt (nX 0)), (nZ 1, pt (nX 1)), (nZ 2, pt (nX 2)), (nZ 3, pt (nX 3))] = Enn
    simp [screenedRepulsion, e, Enn, sum_range_succ]; /-> ⊢ nZ 0 * nZ 1 * vnn 0 1 + (nZ 0 * nZ 2 * vnn 0 2 + nZ 0 * nZ 3 * vnn 0 3) + (nZ 1 * nZ 2 * vnn 1 2 + nZ 1 * nZ 3 * vnn 1 3 + nZ 2 * nZ 3 * vnn 2 3) = nZ 1 * nZ 0 * vnn 0 1 + (nZ 2 * nZ 0 * vnn 0 2 + nZ 2 * nZ 1 * vnn 1 2) + (nZ 3 * nZ 0 * vnn 0 3 + nZ 3 * nZ 1 * vnn 1 3 + nZ 3 * nZ 2 * vnn 2 3) -/ ring
  simp only [Sys, screened, this]; simp only [nuc_eq, sum_nucleiOf]; /-> ⊢ Enn + ∑ x_1, (∑ j < x_1, vv ‖x x_1 - x j‖ - ∑ x_2 ∈ range 4, nZ x_2 * vv ‖x x_1 - !₂[nX x_2 0, nX x_2 1, nX x_2 2]‖) = … -/ rfl
lemma reg : Regular Sys := by
  refine Mild.regular ?_ (fun _ => one_pos) (sector_pauli 10)
  --> ⊢ Mild Sys.potential
  rw [funext pot_eq]; unfold ns
  --> ⊢ Mild fun x => Enn + ∑ i, (∑ j < i, vv ‖x i - x j‖ - ∑ a ∈ range 4, nZ a * vv ‖x i - pt (nX a)‖)
  exact Mild.add (by fun_prop) (Mild.sum _ fun i => Mild.sub (Mild.sum _ fun j => m2 i j) (Mild.sum _ fun a => (m1 i _).const_mul _))
end My
end
end

-- Module Sym
section
noncomputable section
namespace My
open QM Finset Numerics Real
def rr (h : ℕ) (A : Space) : Space := !₂[rf h 0 * A 0, rf h 1 * A 1, A 2]
@[simp] lemma rr0 (h A) : rr h A 0 = rf h 0 * A 0 := rfl
@[simp] lemma rr1 (h A) : rr h A 1 = rf h 1 * A 1 := rfl
@[simp] lemma rr2 (h A) : rr h A 2 = A 2 := rfl
@[simp] lemma pt0 (X) : pt X 0 = X 0 := rfl
@[simp] lemma pt1 (X) : pt X 1 = X 1 := rfl
@[simp] lemma pt2 (X) : pt X 2 = X 2 := rfl
lemma ext3 {A B : Space} (a : A 0 = B 0) (b : A 1 = B 1) (c : A 2 = B 2) : A = B := by ext k; fin_cases k <;> assumption
lemma rf_sq (h k) : rf h k * rf h k = 1 := by unfold rf; /-> ⊢ ((if (if k = 0 then h else h / 2) % 2 = 0 then 1 else -1) * if (if k = 0 then h else h / 2) % 2 = 0 then 1 else -1) = 1 -/ split_ifs <;> norm_num
@[simp] lemma rr_z (A) : rr 0 A = A := by apply ext3 <;> simp [rf]
@[simp] lemma rr_rr (h A) : rr h (rr h A) = A := by apply ext3 <;> simp [← mul_assoc, rf_sq]
lemma rr_x (h g A) : rr (x4 h g) A = rr h (rr g A) := by
  apply ext3 <;> simp only [rr0, rr1, rr2, rf, if_true, one_ne_zero, if_false] <;> split_ifs <;> first | ring1 | (exfalso; unfold x4 at *; omega)
lemma x4_lt (h g) : x4 h g < 4 := by unfold x4; omega
@[simp] lemma rr_n (h A B) : ‖rr h A - rr h B‖ = ‖A - B‖ := by
  rw [← sq_eq_sq₀ (norm_nonneg _) (norm_nonneg _)]; simp only [nsq, sq2, rr0, rr1, rr2]
  --> ⊢ (rf h 0 * A.ofLp 0 - rf h 0 * B.ofLp 0) * (rf h 0 * A.ofLp 0 - rf h 0 * B.ofLp 0) + (rf h 1 * A.ofLp 1 - rf h 1 * B.ofLp 1) * (rf h 1 * A.ofLp 1 - rf h 1 * B.ofLp 1) + (A.ofLp 2 - B.ofLp 2) * (A.ofLp 2 - B.ofLp 2) = (A.ofLp 0 - B.ofLp 0) * (A.ofLp 0 - B.ofLp 0) + (A.ofLp 1 - B.ofLp 1) * (A.ofLp 1 - B.ofLp 1) + (A.ofLp 2 - B.ofLp 2) * (A.ofLp 2 - B.ofLp 2)
  linear_combination (A 0 - B 0)^2 * rf_sq h 0 + (A 1 - B 1)^2 * rf_sq h 1
lemma rr_m (h A B) : ‖rr h A - B‖ = ‖A - rr h B‖ := by rw [← rr_n h, rr_rr]
lemma gs_rr (a h A x) : gs a (rr h A) x = gs a A (rr h x) := by simp only [gs, rr_m]
lemma rr_int (h) (f : Space → ℝ) : ∫ x, f (rr h x) = ∫ x, f x := by
  let L : Space ≃ₗᵢ[ℝ] Space := {
    toFun := rr h, invFun := rr h, left_inv := rr_rr h, right_inv := rr_rr h
    map_add' := fun x y => by apply ext3 <;> simp [mul_add]
    map_smul' := fun c y => by apply ext3 <;> simp [mul_left_comm]
    norm_map' := fun x => by
      --> x : Space
      --> ⊢ ‖{ toFun := rr h, map_add' := ⋯, map_smul' := ⋯, invFun := rr h, left_inv := ⋯, right_inv := ⋯ } x‖ = ‖x‖
      have := rr_n h x 0
      --> this : ‖rr h x - rr h 0‖ = ‖x - 0‖
      rw [show rr h 0 = 0 by apply ext3 <;> simp] at this; simpa using this }
  exact L.measurePreserving.integral_comp L.toHomeomorph.measurableEmbedding f
lemma s4 {M} [AddCommMonoid M] (f : ℕ → M) : ∑ i ∈ range 4, f i = f 0 + f 1 + f 2 + f 3 := by simp [sum_range_succ]
lemma s4x (h : ℕ) (f : ℕ → ℝ) : ∑ g ∈ range 4, f (x4 h g) = ∑ g ∈ range 4, f g := by
  rcases Nat.mod_two_eq_zero_or_one h with a | a <;> rcases Nat.mod_two_eq_zero_or_one (h/2) with b | b <;> simp [s4, x4, Nat.add_mod, a, b] <;> ring
def sg4 (a : ℝ) (A x : Space) : ℝ := ∑ h ∈ range 4, gs a (rr h A) x
lemma sg4_rr (a A h x) : sg4 a A (rr h x) = sg4 a A x := by
  simp only [sg4, ← gs_rr, ← rr_x]; /-> ⊢ ∑ x_1 ∈ range 4, gs a (rr (x4 h x_1) A) x = ∑ h ∈ range 4, gs a (rr h A) x -/ exact s4x h fun g => gs a (rr g A) x
lemma rr_can (X : ℕ → ℝ) (g) : rr (canon (X 0) (X 1) g) (pt X) = rr g (pt X) := by
  apply ext3 <;> simp only [rr0, rr1, rr2, pt0, pt1, mul_eq_mul_right_iff]
  --> ⊢ rf (canon (X 0) (X 1) g) 0 = rf g 0 ∨ X 0 = 0
  · refine or_iff_not_imp_right.2 fun h => if_congr ?_ rfl rfl
    --> h : ¬X 0 = 0
    --> ⊢ (if 0 = 0 then canon (X 0) (X 1) g else canon (X 0) (X 1) g / 2) % 2 = 0 ↔ (if 0 = 0 then g else g / 2) % 2 = 0
    simp only [canon, h, if_true, if_false]; /-> ⊢ (g % 2 + if X 1 = 0 then 0 else 2 * (g / 2 % 2)) % 2 = 0 ↔ g % 2 = 0 -/ split_ifs <;> omega
  --> ⊢ rf (canon (X 0) (X 1) g) 1 = rf g 1 ∨ X 1 = 0
  · refine or_iff_not_imp_right.2 fun h => if_congr ?_ rfl rfl
    --> h : ¬X 1 = 0
    --> ⊢ (if 1 = 0 then canon (X 0) (X 1) g else canon (X 0) (X 1) g / 2) % 2 = 0 ↔ (if 1 = 0 then g else g / 2) % 2 = 0
    simp only [canon, h, one_ne_zero, if_false]; /-> ⊢ ((if X 0 = 0 then 0 else g % 2) + 2 * (g / 2 % 2)) / 2 % 2 = 0 ↔ g / 2 % 2 = 0 -/ split_ifs <;> omega
lemma mult_sum (b) (f : Space → ℝ) : ∑ h ∈ range 4, (mult b h : ℝ) * f (rr h (pt (UX b))) = ∑ h ∈ range 4, f (rr h (pt (UX b))) := by
  simp only [mult, Nat.cast_sum, sum_mul]; rw [sum_comm]; refine sum_congr rfl fun g _ => ?_
  --> g : ℕ;  x✝ : g ∈ range 4
  --> ⊢ ∑ x ∈ range 4, ↑(if canon (UX b 0) (UX b 1) g = x then 1 else 0) * f (rr x (pt (UX b))) = f (rr g (pt (UX b)))
  have : canon (UX b 0) (UX b 1) g < 4 := by unfold canon; /-> ⊢ ((if UX b 0 = 0 then 0 else g % 2) + if UX b 1 = 0 then 0 else 2 * (g / 2 % 2)) < 4 -/ split_ifs <;> omega
  simp [this, rr_can]
lemma Da_pos (d) : 0 < Da d := lt_max_of_lt_left (by norm_num)
lemma Ua_nn (b) : 0 ≤ Ua b := by unfold Ua; /-> ⊢ 0 ≤ if b < 3 * rn 1 then ra 1 (b % rn 1) else if b < 3 * rn 1 + nO then ra 0 (Os (b - 3 * rn 1)) else 0 -/ split_ifs <;> simp [(ra_pos _ _).le]
def UU (x : Space) : ℝ := ∑ b ∈ range nb, Uc b * sg4 (Ua b) (pt (UX b)) x
lemma UU_rr (h x) : UU (rr h x) = UU x := by simp only [UU, sg4_rr]
@[fun_prop] lemma UU_s : Slow UU := Slow.sum _ fun b _ => Slow.mul (by fun_prop) (Slow.sum _ fun _ _ => gs_slow (Ua_nn b))
def DD (d g : ℕ) : F := GS (Da d) (Da_pos d) (rr g (pt (DX d)))
lemma DD_v (d g) : (DD d g).1 = gs (Da d) (rr g (pt (DX d))) := rfl
lemma dst_eq (d e g) : ‖pt (DX d) - rr g (pt (DX e))‖^2 = dst d e g := nsq _ _
lemma ip_DD (d e h g) : ip (DD d h) (DD e g) = Sov d e (x4 h g) := by
  rw [ip_def, DD_v, DD_v, gs_ov (add_pos (Da_pos _) (Da_pos _)), rr_m, ← rr_x, dst_eq]; /-> ⊢ ovl (Da d) (Da e) (dst d e (x4 h g)) = Sov d e (x4 h g) -/ rfl
variable {V : Type*} [AddCommGroup V] [Module ℝ V]
def sy (s : ℕ) (e : ℕ → V) : V := ∑ g ∈ range 4, (chi s g / 2) • e g
lemma orth (B : Bi V) (e f : ℕ → V) (M : ℕ → ℝ) (H : ∀ h g, B (e h) (f g) = M (x4 h g)) {s t : ℕ} (hs : s < 4) (ht : t < 4) :
    B (sy s e) (sy t f) = if s = t then ∑ g ∈ range 4, chi s g * M g else 0 := by
  simp only [sy, map_sum, map_smul, LinearMap.sum_apply, LinearMap.smul_apply, H, smul_eq_mul]
  --> ⊢ ∑ x ∈ range 4, chi t x / 2 * ∑ x_1 ∈ range 4, chi s x_1 / 2 * M (x4 x_1 x) = …
  simp only [s4]; interval_cases s <;> interval_cases t <;> norm_num [chi, x4] <;> ring
lemma pars (l : V →ₗ[ℝ] ℝ) (e f : ℕ → V) {g k : ℕ} (hg : g < 4) (hk : k < 4) :
    ∑ h ∈ range 4, l (e (x4 h g)) * l (f (x4 h k)) = ∑ s ∈ range 4, chi s g * l (sy s e) * (chi s k * l (sy s f)) := by
  simp only [sy, map_sum, map_smul, smul_eq_mul]
  --> ⊢ … = ∑ x ∈ range 4, (chi x g * ∑ x_1 ∈ range 4, chi x x_1 / 2 * l (e x_1)) * (chi x k * ∑ x_1 ∈ range 4, chi x x_1 / 2 * l (f x_1))
  simp only [s4]; interval_cases g <;> interval_cases k <;> norm_num [chi, x4] <;> ring
lemma bss (B : Bi V) {ι κ : Type} (s : Finset ι) (t : Finset κ) (c : ι → ℝ) (d : κ → ℝ) (e : ι → V) (f : κ → V) :
    B (∑ i ∈ s, (c i : ℝ) • e i) (∑ j ∈ t, (d j : ℝ) • f j) = ∑ i ∈ s, c i * ∑ j ∈ t, d j * B (e i) (f j) := by
  rw [map_sum B, LinearMap.sum_apply]; simp only [LinearMap.map_smul₂]; /-> ⊢ ∑ x ∈ s, c x • (B (e x)) (∑ j ∈ t, d j • f j) = ∑ i ∈ s, c i * ∑ j ∈ t, d j * (B (e i)) (f j) -/ simp only [map_sum, map_smul, smul_eq_mul]
def cmb (n : ℕ) (c : ℕ → ℕ → ℝ) (e : ℕ → ℕ → V) : V := ∑ s ∈ range 4, ∑ i ∈ range n, c s i • sy s (e i)
lemma cmb_l (l : V →ₗ[ℝ] ℝ) (n c e) : l (cmb n c e) = ∑ s ∈ range 4, ∑ i ∈ range n, c s i * l (sy s (e i)) := by simp [cmb]
lemma cmb_1 (B : Bi V) (f : ℕ → V) (e : ℕ → ℕ → V) (M : ℕ → ℕ → ℝ) (H : ∀ j h g, B (f h) (e j g) = M j (x4 h g)) {s : ℕ} (hs : s < 4) (n c) :
    B (sy s f) (cmb n c e) = ∑ j ∈ range n, c s j * ∑ g ∈ range 4, chi s g * M j g := by
  rw [cmb_l, sum_comm]; refine sum_congr rfl fun j _ => ?_
  --> j : ℕ;  x✝ : j ∈ range n
  --> ⊢ ∑ x ∈ range 4, c x j * (B (sy s f)) (sy x (e j)) = c s j * ∑ g ∈ range 4, chi s g * M j g
  rw [sum_congr rfl fun t ht => by rw [orth B f (e j) (M j) (H j) hs (mem_range.1 ht)]]; /-> ⊢ (∑ t ∈ range 4, c t j * if s = t then ∑ g ∈ range 4, chi s g * M j g else 0) = … -/ simp [hs]
lemma cmb_2 (B : Bi V) (e : ℕ → ℕ → V) (M : ℕ → ℕ → ℕ → ℝ) (H : ∀ i j h g, B (e i h) (e j g) = M i j (x4 h g)) (n c) :
    B (cmb n c e) (cmb n c e) = ∑ s ∈ range 4, quad n (fun i j => ∑ g ∈ range 4, chi s g * M i j g) (c s) := by
  refine (cmb_l (B.flip _) n c e).trans (sum_congr rfl fun s hs => sum_congr rfl fun i _ => ?_)
  --> s : ℕ;  hs : s ∈ range 4;  i : ℕ;  x✝ : i ∈ range n
  --> ⊢ c s i * ((LinearMap.flip B) (cmb n c e)) (sy s (e i)) = ∑ j ∈ range n, c s i * … i j * c s j
  rw [LinearMap.flip_apply, cmb_1 B _ e _ (H i) (mem_range.1 hs), mul_sum]; congr! 1; /-> a✝ : x✝ ∈ range n  ⊢ c s i * (c s x✝ * ∑ g ∈ range 4, chi s g * M i x✝ g) = c s i * … i x✝ * c s x✝ -/ ring
end My
end
end

-- Module Cell
def Cell.Facts : Prop :=
  (∀ «m» : ℕ, «m» < (2 : ℕ) → (∀ «j» : ℕ, «j» < (Numerics.«Tn» «m») → (∀ «k» : ℕ, «k» < (3 : ℕ) → ((|(Numerics.«TX» «j» «k»)|) ≤ (100 : ℝ))))) ∧
  (∀ «m» : ℕ, «m» < (2 : ℕ) → ((0 : ℝ) ≤ ((Numerics.«TK» «m») + (∑ «j» ∈ Finset.range (Numerics.«Tn» «m»), (Numerics.«Tout» «m» «j»))))) ∧
  (∀ «t» : ℕ, «t» < (26 : ℕ) → ((Numerics.«chk» («t» / (13 : ℕ)) («t» % (13 : ℕ)) (40 : ℕ) (0 : ℕ) (701 : ℝ) (701 : ℝ) (0 : ℝ) (701 : ℝ)) ≠ (0 : ℕ))) ∧
  (∀ «b» : ℕ, «b» < (Numerics.«nQ») → ((0 : ℝ) ≤ (Numerics.«Qm» «b»))) ∧
  True
section
noncomputable section
namespace My
open QM Finset Numerics Real
lemma mabs {p w : ℝ} (h : |p| ≤ w) (x : ℝ) : |x * p| ≤ |x| * w := by rw [abs_mul]; gcongr
lemma tlow_le (c x y z : ℝ) {a w p q r : ℝ} (ha : 0 ≤ a) (hp : |p| ≤ w) (hq : |q| ≤ w) (hr : |r| ≤ w) :
    tlow c a x y z w (taff c a x y z w) - 2 * taff c a x y z w * a * (x*p+y*q+z*r) ≤ c * exp (-a * sq2 (x+p) (y+q) (z+r)) := by
  have w0 := (abs_nonneg _).trans hp
  --> w0 : 0 ≤ w
  have e : exp (-a * sq2 (x+p) (y+q) (z+r)) = exp (-a * sq2 x y z) * exp (-(2*a*(x*p+y*q+z*r)) - a * (p^2+q^2+r^2)) := by
    rw [← exp_add]; unfold sq2; congr 1; /-> ⊢ -a * ((x + p) * (x + p) + (y + q) * (y + q) + (z + r) * (z + r)) = -a * (x * x + y * y + z * z) + … -/ ring
  simp only [tlow, taff]; split_ifs with h1 h2 h2
  --> h1 : 2 * a * w * (|x| + |y| + |z| + w) < 1;  h2 : c < 0
  --> ⊢ c * rexp (-a * sq2 x y z) * (1 + 2 * a * w * (|x| + |y| + |z|) * (2 * a * w * (|x| + |y| + |z|)) * ((2 + 2 * a * w * (|x| + |y| + |z|)) / 4)) - 2 * (c * rexp (-a * sq2 x y z)) * a * (x * p + y * q + z * r) ≤ …
  · have s : |-(2*a*(x*p+y*q+z*r))| ≤ 2*a*w*(|x|+|y|+|z|) := by
      rw [abs_neg, abs_mul, abs_of_nonneg (by positivity)]; grw [abs_add_three, mabs hp, mabs hq, mabs hr]; /-> ⊢ 2 * a * (|x| * w + |y| * w + |z| * w) ≤ 2 * a * w * (|x| + |y| + |z|) -/ linarith
    have k {t σ : ℝ} (h : |t| ≤ σ) (g : σ ≤ 1) : exp t ≤ 1 + t + σ*σ*((2+σ)/4) := by
      have b := (abs_le.1 (Real.exp_bound (h.trans g) (n := 3) (by norm_num))).2
      --> b : rexp t - ∑ m ∈ range 3, t ^ m / ↑m.factorial ≤ |t| ^ 3 * (↑(Nat.succ 3) / (↑(Nat.factorial 3) * ↑3))
      norm_num [sum_range_succ, Nat.factorial] at b
      --> b : rexp t ≤ |t| ^ 3 * (2 / 9) + (1 + t + t ^ 2 / 2)
      rw [← sq_abs t] at b; grw [h] at b
      --> b : rexp t ≤ σ ^ 3 * (2 / 9) + (1 + t + σ ^ 2 / 2)
      linarith [pow_nonneg ((abs_nonneg _).trans h) 3]
    have := (exp_le_exp.2 (sub_le_self _ (by positivity : 0 ≤ a * (p^2+q^2+r^2)))).trans (k s (by linarith [show 0 ≤ a*w*w by positivity]))
    --> this : rexp (-(2 * a * (x * p + y * q + z * r)) - a * (p ^ 2 + q ^ 2 + r ^ 2)) ≤ 1 + -(2 * a * (x * p + y * q + z * r)) + 2 * a * w * (|x| + |y| + |z|) * (2 * a * w * (|x| + |y| + |z|)) * ((2 + 2 * a * w * (|x| + |y| + |z|)) / 4)
    rw [e]; /-> ⊢ … ≤ c * (rexp (-a * sq2 x y z) * rexp (-(2 * a * (x * p + y * q + z * r)) - a * (p ^ 2 + q ^ 2 + r ^ 2))) -/ linarith [mul_le_mul_of_nonpos_left this (mul_neg_of_neg_of_pos h2 (exp_pos (-a * sq2 x y z))).le]
  --> h1 : 2 * a * w * (|x| + |y| + |z| + w) < 1;  h2 : ¬c < 0
  --> ⊢ c * rexp (-a * sq2 x y z) * (1 - 3 * a * w * w) - 2 * (c * rexp (-a * sq2 x y z)) * a * (x * p + y * q + z * r) ≤ …
  · have b : a * (p^2+q^2+r^2) ≤ a * (w^2+w^2+w^2) := by rw [← sq_abs p, ← sq_abs q, ← sq_abs r]; /-> ⊢ a * (|p| ^ 2 + |q| ^ 2 + |r| ^ 2) ≤ a * (w ^ 2 + w ^ 2 + w ^ 2) -/ gcongr
    have c0 := not_lt.1 h2
    --> c0 : 0 ≤ c
    rw [e]; grw [b, ← add_one_le_exp (_ - _)]; /-> ⊢ … ≤ c * (rexp (-a * sq2 x y z) * (-(2 * a * (x * p + y * q + z * r)) - a * (w ^ 2 + w ^ 2 + w ^ 2) + 1)) -/ linarith
  --> h1 : ¬2 * a * w * (|x| + |y| + |z| + w) < 1;  h2 : c < 0
  --> ⊢ c * rexp (-a * sq2 (max (|x| - w) 0) (max (|y| - w) 0) (max (|z| - w) 0)) - 2 * 0 * a * (x * p + y * q + z * r) ≤ …
  · have k (x) {p : ℝ} (h : |p| ≤ w) : max (|x| - w) 0 * max (|x| - w) 0 ≤ (x+p)*(x+p) := by
      rw [← abs_mul_abs_self (x+p)]; refine mul_self_le_mul_self (le_max_right _ _) (max_le ?_ (abs_nonneg _))
      --> ⊢ |x| - w ≤ |x + p|
      have := abs_sub (x+p) p; simp at this; /-> this : |x| ≤ |x + p| + |p| -/ linarith
    simp only [mul_zero, zero_mul, sub_zero]
    --> ⊢ c * rexp (-a * sq2 (max (|x| - w) 0) (max (|y| - w) 0) (max (|z| - w) 0)) ≤ c * rexp (-a * sq2 (x + p) (y + q) (z + r))
    exact mul_le_mul_of_nonpos_left (exp_le_exp.2 (mul_le_mul_of_nonpos_left (add_le_add (add_le_add (k x hp) (k y hq)) (k z hr)) (by linarith))) h2.le
  --> h1 : ¬2 * a * w * (|x| + |y| + |z| + w) < 1;  h2 : ¬c < 0
  --> ⊢ 0 - 2 * 0 * a * (x * p + y * q + z * r) ≤ c * rexp (-a * sq2 (x + p) (y + q) (z + r))
  · have c0 := not_lt.1 h2
    --> c0 : 0 ≤ c
    simp only [mul_zero, zero_mul, sub_zero]; /-> ⊢ 0 ≤ c * rexp (-a * sq2 (x + p) (y + q) (z + r)) -/ positivity
lemma Ta_nn (j) : 0 ≤ Ta j := by unfold Ta; split_ifs; /-> h✝ : j / 4 < nQ  ⊢ 0 ≤ Da (nD + j / 4) -/ exacts [(Da_pos _).le, Ua_nn _]
lemma far_le (c : ℝ) {a r : ℝ} (ha : 0 ≤ a) {A P : Space} (h : |r| ≤ |P 0 - A 0| ∨ |r| ≤ |P 1 - A 1| ∨ |r| ≤ |P 2 - A 2|) :
    min c 0 * exp (-a * r^2) ≤ c * gs a A P := by
  have : r^2 ≤ ‖P - A‖^2 := by
    rw [nsq, sq2]; /-> ⊢ r ^ 2 ≤ (P.ofLp 0 - A.ofLp 0) * (P.ofLp 0 - A.ofLp 0) + (P.ofLp 1 - A.ofLp 1) * (P.ofLp 1 - A.ofLp 1) + (P.ofLp 2 - A.ofLp 2) * (P.ofLp 2 - A.ofLp 2) -/ rcases h with h | h | h <;> linarith [sq_le_sq.2 h, sq_nonneg (P 0 - A 0), sq_nonneg (P 1 - A 1), sq_nonneg (P 2 - A 2)]
  exact (mul_le_mul_of_nonpos_left (exp_le_exp.2 (by nlinarith)) (min_le_right _ _)).trans (mul_le_mul_of_nonneg_right (min_le_left _ _) (gs_pos _).le)
def TF (m : ℕ) (P : Space) : ℝ := TK m + ∑ j ∈ range (Tn m), Tc m j * gs (Ta j) (pt (TX j)) P
lemma cell_le (m) {P : Space} {x y z w : ℝ} (hp : |P 0 - x| ≤ w) (hq : |P 1 - y| ≤ w) (hr : |P 2 - z| ≤ w) : cellv m x y z w ≤ TF m P := by
  unfold cellv; extract_lets xl xh yl yh zl zh fa e g
  --> xl xh yl yh zl zh : ℝ;  fa : ℕ → ℕ;  e : ℕ → ℝ;  g : ℕ → ℝ → ℝ
  --> ⊢ (TK2 m + ∑ j ∈ range (Tn m), if fa j = 0 then 0 else tlow (Tc m j) (Ta j) (x - TX j 0) (y - TX j 1) (z - TX j 2) w (e j)) - 2 * w * (|g 0 x| + |g 1 y| + |g 2 z|) ≤ TF m P
  have : ∑ j ∈ range (Tn m), Tfar m j + (∑ j ∈ range (Tn m), if fa j = 0 then 0 else tlow (Tc m j) (Ta j) (x - TX j 0) (y - TX j 1) (z - TX j 2) w (e j))
      - (g 0 x * (P 0 - x) + g 1 y * (P 1 - y) + g 2 z * (P 2 - z)) * 2 ≤ ∑ j ∈ range (Tn m), Tc m j * gs (Ta j) (pt (TX j)) P := by
    simp only [g, sum_mul, ← sum_add_distrib, ← sum_sub_distrib]; refine sum_le_sum fun j _ => ?_
    --> j : ℕ;  x✝ : j ∈ range (Tn m)
    --> ⊢ (Tfar m j + …) - ((if fa j = 0 then 0 else e j * Ta j * (x - TX j 0)) * (P.ofLp 0 - x) + (if fa j = 0 then 0 else e j * Ta j * (y - TX j 1)) * (P.ofLp 1 - y) + (if fa j = 0 then 0 else e j * Ta j * (z - TX j 2)) * (P.ofLp 2 - z)) * 2 ≤ Tc m j * gs (Ta j) (pt (TX j)) P
    by_cases h : fa j = 0
    --> h : fa j = 0
    · simp only [h, if_true, zero_mul, add_zero, sub_zero]; refine far_le _ (Ta_nn j) ?_
      --> ⊢ |Trad j| ≤ |P.ofLp 0 - (pt (TX j)).ofLp 0| ∨ |Trad j| ≤ |P.ofLp 1 - (pt (TX j)).ofLp 1| ∨ |Trad j| ≤ |P.ofLp 2 - (pt (TX j)).ofLp 2|
      replace h := not_not.1 fun n => one_ne_zero ((if_neg n).symm.trans h)
      --> h : Thi j 1 < yl ∨ Thi j 0 < xl ∨ Thi j 2 < zl ∨ zh < Tlo j 2 ∨ yh < Tlo j 1 ∨ xh < Tlo j 0
      simp only [Thi, Tlo, xl, xh, yl, yh, zl, zh] at h
      --> h : TX j 1 + |Trad j| < y - w ∨ TX j 0 + |Trad j| < x - w ∨ TX j 2 + |Trad j| < z - w ∨ z + w < TX j 2 - |Trad j| ∨ y + w < TX j 1 - |Trad j| ∨ x + w < TX j 0 - |Trad j|
      simp only [pt0, pt1, pt2]; rw [abs_le] at hp hq hr; by_contra n; simp only [not_or, not_le, abs_lt] at n
      --> hp : -w ≤ P.ofLp 0 - x ∧ P.ofLp 0 - x ≤ w;  hq : -w ≤ P.ofLp 1 - y ∧ P.ofLp 1 - y ≤ w
      --> hr : -w ≤ P.ofLp 2 - z ∧ P.ofLp 2 - z ≤ w
      --> n : (-|Trad j| < P.ofLp 0 - TX j 0 ∧ P.ofLp 0 - TX j 0 < |Trad j|) ∧ (-|Trad j| < P.ofLp 1 - TX j 1 ∧ P.ofLp 1 - TX j 1 < |Trad j|) ∧ -|Trad j| < P.ofLp 2 - TX j 2 ∧ P.ofLp 2 - TX j 2 < |Trad j|
      --> ⊢ False
      rcases h with h|h|h|h|h|h <;> linarith [n.1.1, n.1.2, n.2.1.1, n.2.1.2, n.2.2.1, n.2.2.2, hp.1, hp.2, hq.1, hq.2, hr.1, hr.2]
    --> h : ¬fa j = 0
    · have t := tlow_le (Tc m j) (x - TX j 0) (y - TX j 1) (z - TX j 2) (Ta_nn j) hp hq hr
      --> t : tlow (Tc m j) (Ta j) (x - TX j 0) (y - TX j 1) (z - TX j 2) w (taff (Tc m j) (Ta j) (x - TX j 0) (y - TX j 1) (z - TX j 2) w) - 2 * taff (Tc m j) (Ta j) (x - TX j 0) (y - TX j 1) (z - TX j 2) w * Ta j * ((x - TX j 0) * (P.ofLp 0 - x) + (y - TX j 1) * (P.ofLp 1 - y) + (z - TX j 2) * (P.ofLp 2 - z)) ≤ Tc m j * rexp (-Ta j * sq2 (x - TX j 0 + (P.ofLp 0 - x)) (y - TX j 1 + (P.ofLp 1 - y)) (z - TX j 2 + (P.ofLp 2 - z)))
      have : Tfar m j ≤ 0 := mul_nonpos_of_nonpos_of_nonneg (min_le_right _ _) (exp_pos _).le
      simp only [sub_add_sub_cancel'] at t
      --> t : … ≤ Tc m j * rexp (-Ta j * sq2 (P.ofLp 0 - TX j 0) (P.ofLp 1 - TX j 1) (P.ofLp 2 - TX j 2))
      simp only [e, h, if_false, gs, nsq, pt0, pt1, pt2]; linarith
  unfold TF TK2; /-> ⊢ (TK m + ∑ j ∈ range (Tn m), Tfar m j + …) - … ≤ TK m + ∑ j ∈ range (Tn m), Tc m j * gs (Ta j) (pt (TX j)) P -/ linarith [(abs_le.1 (mabs hp (g 0 x))).2, (abs_le.1 (mabs hq (g 1 y))).2, (abs_le.1 (mabs hr (g 2 z))).2]
lemma chk_ok (m) {P : Space} (hn : ¬ 0 ≤ TF m P) (k) : ∀ c x y z w, |P 0 - x| ≤ w → |P 1 - y| ≤ w → |P 2 - z| ≤ w →
    ∃ T < 13, ∀ t, (k < 29 ∨ t = T) → chk m t k c x y z w = 0 := by
  induction k with
  --> ⊢ ∀ (c : ℕ) (x : (fun x => ℝ) 0) (y : (fun x => ℝ) 1) (z : (fun x => ℝ) 2) (w : (fun x => ℝ) 0), |P.ofLp 0 - x| ≤ w → |P.ofLp 1 - y| ≤ w → |P.ofLp 2 - z| ≤ w → ∃ T < 13, ∀ (t : ℕ), 0 < 29 ∨ t = T → chk m t 0 c x y z w = 0
  | zero => intros; /-> x✝ y✝ z✝ w✝ : ℝ;  a✝² : |P.ofLp 0 - x✝| ≤ w✝;  a✝¹ : |P.ofLp 1 - y✝| ≤ w✝;  a✝ : |P.ofLp 2 - z✝| ≤ w✝  ⊢ ∃ T < 13, ∀ (t : ℕ), 0 < 29 ∨ t = T → chk m t 0 c✝ x✝ y✝ z✝ w✝ = 0 -/ exact ⟨0, by simp, fun _ _ => by rw [chk]; /-> a✝² : |P.ofLp 0 - x✝²| ≤ w✝;  x✝ : 0 < 29 ∨ x✝¹ = 0  ⊢ (if 0 = 0 then 0 else if 0 = 29 ∧ c✝ % 13 ≠ x✝¹ then 1 else if (0 ≤ 29 ∨ 12 < |x✝²| + |y✝| + |z✝|) ∧ 0 ≤ cellv m x✝² y✝ z✝ w✝ then 1 else ∏ i ∈ range 2, ∏ j ∈ range 2, ∏ l ∈ range 2, chk m x✝¹ (0 - 1) ((8 * c✝ + 4 * i + 2 * j + l) % 13) (x✝² + (↑i - 0.5) * w✝) (y✝ + (↑j - 0.5) * w✝) (z✝ + (↑l - 0.5) * w✝) (w✝ / 2)) = 0 -/ simp⟩
  | succ k ih =>
    --> ih : ∀ (c : ℕ) (x : (fun x => ℝ) 0) (y : (fun x => ℝ) 1) (z : (fun x => ℝ) 2) (w : (fun x => ℝ) 0), |P.ofLp 0 - x| ≤ w → |P.ofLp 1 - y| ≤ w → |P.ofLp 2 - z| ≤ w → ∃ T < 13, ∀ (t : ℕ), k < 29 ∨ t = T → chk m t k c x y z w = 0
    --> ⊢ ∀ (c : ℕ) (x : (fun x => ℝ) 0) (y : (fun x => ℝ) 1) (z : (fun x => ℝ) 2) (w : (fun x => ℝ) 0), |P.ofLp 0 - x| ≤ w → |P.ofLp 1 - y| ≤ w → |P.ofLp 2 - z| ≤ w → ∃ T < 13, ∀ (t : ℕ), k + 1 < 29 ∨ t = T → chk m t (k + 1) c x y z w = 0
    intro c x y z w hp hq hr
    --> c : ℕ;  x y z w : ℝ;  hp : |P.ofLp 0 - x| ≤ w;  hq : |P.ofLp 1 - y| ≤ w;  hr : |P.ofLp 2 - z| ≤ w
    have hf {p x : ℝ} (h : |p - x| ≤ w) : ∃ i ∈ range 2, |p - (x + ((i:ℕ) - 0.5) * w)| ≤ w / 2 := by
      rw [abs_le] at h; rcases le_total p x with g | g
      --> h : -w ≤ p - x ∧ p - x ≤ w;  g : p ≤ x
      · exact ⟨0, by simp, by rw [abs_le]; push_cast; /-> ⊢ -(w / 2) ≤ p - (x + (0 - 0.5) * w) ∧ p - (x + (0 - 0.5) * w) ≤ w / 2 -/ constructor <;> linarith⟩
      --> h : -w ≤ p - x ∧ p - x ≤ w;  g : x ≤ p
      · exact ⟨1, by simp, by rw [abs_le]; push_cast; /-> ⊢ -(w / 2) ≤ p - (x + (1 - 0.5) * w) ∧ p - (x + (1 - 0.5) * w) ≤ w / 2 -/ constructor <;> linarith⟩
    obtain ⟨i, hi, a⟩ := hf hp; obtain ⟨j, hj, b⟩ := hf hq; obtain ⟨l, hl, d⟩ := hf hr
    --> i : ℕ;  hi : i ∈ range 2;  a : |P.ofLp 0 - (x + (↑i - 0.5) * w)| ≤ w / 2;  j : ℕ;  hj : j ∈ range 2
    --> b : |P.ofLp 1 - (y + (↑j - 0.5) * w)| ≤ w / 2;  l : ℕ;  hl : l ∈ range 2
    --> d : |P.ofLp 2 - (z + (↑l - 0.5) * w)| ≤ w / 2
    obtain ⟨T, hT, h⟩ := ih ((8*c+4*i+2*j+l) % 13) _ _ _ _ a b d
    --> T : ℕ;  hT : T < 13
    --> h : ∀ (t : ℕ), k < 29 ∨ t = T → chk m t k ((8 * c + 4 * i + 2 * j + l) % 13) (x + (↑i - 0.5) * w) (y + (↑j - 0.5) * w) (z + (↑l - 0.5) * w) (w / 2) = 0
    refine ⟨if k = 28 then c % 13 else T, by split_ifs <;> omega, fun t ht => ?_⟩
    --> t : ℕ;  ht : k + 1 < 29 ∨ t = if k = 28 then c % 13 else T
    rw [chk, if_neg (by omega), if_neg (by split_ifs at ht <;> omega), if_neg fun g => hn (le_trans g.2 (cell_le m hp hq hr))]
    --> ⊢ ∏ i ∈ range 2, ∏ j ∈ range 2, ∏ l ∈ range 2, chk m t (k + 1 - 1) ((8 * c + 4 * i + 2 * j + l) % 13) (x + (↑i - 0.5) * w) (y + (↑j - 0.5) * w) (z + (↑l - 0.5) * w) (w / 2) = 0
    exact prod_eq_zero hi (prod_eq_zero hj (prod_eq_zero hl (h t (by split_ifs at ht <;> omega))))
lemma TF_q (H : Cell.Facts) {m} (hm : m < 2) {P : Space} (h0 : 0 ≤ P 0) (h1 : 0 ≤ P 1) : 0 ≤ TF m P := by
  obtain ⟨a, b, c, -⟩ := H
  --> a : ∀ m < 2, ∀ j < Tn m, ∀ k < 3, |TX j k| ≤ 100
  --> b : ∀ m < 2, 0 ≤ TK m + ∑ j ∈ range (Tn m), Tout m j
  --> c : ∀ t < 26, chk (t / 13) (t % 13) 40 0 701 701 0 701 ≠ 0
  by_cases h : |P 0 - 701| ≤ 701 ∧ |P 1 - 701| ≤ 701 ∧ |P 2 - 0| ≤ 701
  --> h : |P.ofLp 0 - 701| ≤ 701 ∧ |P.ofLp 1 - 701| ≤ 701 ∧ |P.ofLp 2 - 0| ≤ 701
  · by_contra hn
    --> hn : ¬0 ≤ TF m P  ⊢ False
    obtain ⟨T, hT, g⟩ := chk_ok m hn 40 0 _ _ _ _ h.1 h.2.1 h.2.2
    --> T : ℕ;  hT : T < 13;  g : ∀ (t : ℕ), 40 < 29 ∨ t = T → chk m t 40 0 701 701 0 701 = 0
    have e := c (13*m+T) (by omega)
    --> e : chk ((13 * m + T) / 13) ((13 * m + T) % 13) 40 0 701 701 0 701 ≠ 0
    rw [show (13*m+T)/13 = m by omega, show (13*m+T)%13 = T by omega] at e
    --> e : chk m T 40 0 701 701 0 701 ≠ 0
    exact e (g T (.inr rfl))
  --> h : ¬(|P.ofLp 0 - 701| ≤ 701 ∧ |P.ofLp 1 - 701| ≤ 701 ∧ |P.ofLp 2 - 0| ≤ 701)
  refine (b m hm).trans (add_le_add le_rfl (sum_le_sum fun j hj => ?_))
  --> j : ℕ;  hj : j ∈ range (Tn m)  ⊢ Tout m j ≤ Tc m j * gs (Ta j) (pt (TX j)) P
  unfold Tout; split_ifs with g
  --> g : Ta j = 0  ⊢ Tc m j ≤ Tc m j * gs (Ta j) (pt (TX j)) P
  · simp [g, gs]
  --> g : ¬Ta j = 0  ⊢ min (Tc m j) 0 * rexp (-Ta j * 500 ^ 2) ≤ Tc m j * gs (Ta j) (pt (TX j)) P
  refine far_le _ (Ta_nn j) ?_
  --> ⊢ |500| ≤ |P.ofLp 0 - (pt (TX j)).ofLp 0| ∨ |500| ≤ |P.ofLp 1 - (pt (TX j)).ofLp 1| ∨ |500| ≤ |P.ofLp 2 - (pt (TX j)).ofLp 2|
  have t := a m hm j (mem_range.1 hj)
  --> t : ∀ k < 3, |TX j k| ≤ 100
  have t0 := t 0 (by simp); have t1 := t 1 (by simp); have t2 := t 2 (by simp)
  --> t0 : |TX j 0| ≤ 100;  t1 : |TX j 1| ≤ 100;  t2 : |TX j 2| ≤ 100
  clear a b c t; simp only [pt0, pt1, pt2]; rw [abs_of_pos (by norm_num : (0:ℝ) < 500)]; by_contra n; simp only [not_or, not_le, abs_lt] at n; simp only [abs_le] at *
  --> n : (-500 < P.ofLp 0 - TX j 0 ∧ P.ofLp 0 - TX j 0 < 500) ∧ (-500 < P.ofLp 1 - TX j 1 ∧ P.ofLp 1 - TX j 1 < 500) ∧ -500 < P.ofLp 2 - TX j 2 ∧ P.ofLp 2 - TX j 2 < 500
  --> h : ¬((-701 ≤ P.ofLp 0 - 701 ∧ P.ofLp 0 - 701 ≤ 701) ∧ (-701 ≤ P.ofLp 1 - 701 ∧ P.ofLp 1 - 701 ≤ 701) ∧ -701 ≤ P.ofLp 2 - 0 ∧ P.ofLp 2 - 0 ≤ 701)
  --> t0 : -100 ≤ TX j 0 ∧ TX j 0 ≤ 100;  t1 : -100 ≤ TX j 1 ∧ TX j 1 ≤ 100
  --> t2 : -100 ≤ TX j 2 ∧ TX j 2 ≤ 100  ⊢ False
  refine h ⟨⟨?_,?_⟩,⟨?_,?_⟩,?_,?_⟩ <;> linarith [n.1.2, n.2.1.2, n.2.2.1, n.2.2.2, t0.2, t1.2, t2.1, t2.2]
lemma TX_eq (j) : pt (TX j) = rr (j % 4) (if j / 4 < nQ then pt (DX (nD + j/4)) else pt (UX (j/4 - nQ))) := by
  split_ifs with h <;> apply ext3 <;> simp [TX, h]
def QS (c : ℕ → ℝ) (x : Space) : ℝ := ∑ b ∈ range nQ, c b * sg4 (Da (nD + b)) (pt (DX (nD + b))) x
lemma TF_eq (m n x) : ∑ j ∈ range (n*4), Tc m j * gs (Ta j) (pt (TX j)) x = ∑ b ∈ range n, if b < nQ then (if m = 0 then Qm b else -Qm b / Da (nD+b)) * sg4 (Da (nD+b)) (pt (DX (nD+b))) x
    else Uc (b-nQ) * sg4 (Ua (b-nQ)) (pt (UX (b-nQ))) x := by
  simp only [sg4, mul_sum, ← sum_ite_irrel]; rw [← sum_range_div_mod]; congr! 1 with j
  --> j : ℕ;  a✝ : j ∈ range (n * 4)
  --> ⊢ Tc m j * gs (Ta j) (pt (TX j)) x = if j / 4 < nQ then (if m = 0 then Qm (j / 4) else -Qm (j / 4) / Da (nD + j / 4)) * gs (Da (nD + j / 4)) (rr (j % 4) (pt (DX (nD + j / 4)))) x else Uc (j / 4 - nQ) * gs (Ua (j / 4 - nQ)) (rr (j % 4) (pt (UX (j / 4 - nQ)))) x
  rw [TX_eq, Tc, Ta]; /-> ⊢ (if j / 4 < nQ then if m = 0 then Qm (j / 4) else -Qm (j / 4) / Da (nD + j / 4) else Uc (j / 4 - nQ)) * gs (if j / 4 < nQ then Da (nD + j / 4) else Ua (j / 4 - nQ)) (rr (j % 4) (if j / 4 < nQ then pt (DX (nD + j / 4)) else pt (UX (j / 4 - nQ)))) x = … -/ split_ifs <;> rfl
lemma pw (H : Cell.Facts) (x) : 0 ≤ QS Qm x + UU x ∧ 0 ≤ Numerics.eta + QS (fun b => -Qm b / Da (nD+b)) x := by
  obtain ⟨h, a, b⟩ : ∃ h, 0 ≤ rr h x 0 ∧ 0 ≤ rr h x 1 := by
    rcases le_total 0 (x 0) with a | a <;> rcases le_total 0 (x 1) with b | b
    --> a : 0 ≤ x.ofLp 0;  b : 0 ≤ x.ofLp 1
    exacts [⟨0, by simp [a,b]⟩, ⟨2, by simp [rf,a,b]⟩, ⟨1, by simp [rf,a,b]⟩, ⟨3, by simp [rf,a,b]⟩]
  have p := TF_q H (m := 0) (by simp) a b
  --> p : 0 ≤ TF 0 (rr h x)
  have q := TF_q H (m := 1) (by simp) a b
  --> q : 0 ≤ TF 1 (rr h x)
  simp only [TF, Tn, TK, TF_eq, sg4_rr, if_true, one_ne_zero, if_false, sum_range_add] at p q
  --> p : 0 ≤ 0 + ((∑ x_1 ∈ range nQ, if x_1 < nQ then Qm x_1 * sg4 (Da (nD + x_1)) (pt (DX (nD + x_1))) x else Uc (x_1 - nQ) * sg4 (Ua (x_1 - nQ)) (pt (UX (x_1 - nQ))) x) + ∑ x_1 ∈ range nb, if nQ + x_1 < nQ then Qm (nQ + x_1) * sg4 (Da (nD + (nQ + x_1))) (pt (DX (nD + (nQ + x_1)))) x else Uc (nQ + x_1 - nQ) * sg4 (Ua (nQ + x_1 - nQ)) (pt (UX (nQ + x_1 - nQ))) x)
  --> q : 0 ≤ eta + ∑ x_1 ∈ range nQ, if x_1 < nQ then -Qm x_1 / Da (nD + x_1) * sg4 (Da (nD + x_1)) (pt (DX (nD + x_1))) x else Uc (x_1 - nQ) * sg4 (Ua (x_1 - nQ)) (pt (UX (x_1 - nQ))) x
  rw [sum_ite_of_true fun _ => mem_range.1] at p q
  --> p : 0 ≤ 0 + (∑ x_1 ∈ range nQ, … + …)
  --> q : 0 ≤ eta + ∑ x_1 ∈ range nQ, -Qm x_1 / Da (nD + x_1) * sg4 (Da (nD + x_1)) (pt (DX (nD + x_1))) x
  exact ⟨by simpa [QS, UU] using p, q⟩
@[fun_prop] lemma F.gr (f : F) : Rapid (gradSq f.1) := by unfold gradSq; simp only [sq]; /-> ⊢ Rapid fun x => ∑ x_1, pd (unit x_1) (↑f) x * pd (unit x_1) (↑f) x -/ fun_prop
lemma poin {a : ℝ} (ha : 0 < a) (A) (f : F) : ∫ x, gs a A x * (f.1 x * f.1 x) ≤ p32 (a/π) * (∫ x, gs a A x * f.1 x)^2 + (∫ x, gs a A x * gradSq f.1 x) / (2*a) := by
  have h := gaussian_poincare ha A 1 f.tr
  --> h : (2 * a * ↑1 * ∫ (x : Space), rexp (-a * ‖x - A‖ ^ 2) * ↑f x ^ 2) - ∑ m ∈ shellsBelow 1, 2 * a * (↑1 - ↑(m 0) - ↑(m 1) - ↑(m 2)) * (∫ (x : Space), oscillatorState (fun x => a) A m x * rexp (-(a / 2) * ‖x - A‖ ^ 2) * ↑f x) ^ 2 ≤ ∫ (x : Space), rexp (-a * ‖x - A‖ ^ 2) * gradSq (↑f) x
  have e (x) : oscillatorState (fun _ => a) A ![0,0,0] x * exp (-(a/2) * ‖x - A‖^2) * f.1 x = √(√(a/π))^3 * (gs a A x * f.1 x) := by
    have : gs a A x = exp (-(a/2) * (x 0 - A 0)^2) * exp (-(a/2) * (x 1 - A 1)^2) * exp (-(a/2) * (x 2 - A 2)^2) * exp (-(a/2) * ‖x - A‖^2) := by
      simp only [gs, ← exp_add, nsq, sq2]; congr 1; ring
    simp [this, oscillatorState, oscillatorMode, Fin.prod_univ_three]; /-> ⊢ √√(a / π) * rexp (-(a / 2 * (x.ofLp 0 - A.ofLp 0) ^ 2)) * (√√(a / π) * rexp (-(a / 2 * (x.ofLp 1 - A.ofLp 1) ^ 2))) * (√√(a / π) * rexp (-(a / 2 * (x.ofLp 2 - A.ofLp 2) ^ 2))) * rexp (-(a / 2 * ‖x - A‖ ^ 2)) * ↑f x = √√(a / π) ^ 3 * (rexp (-(a / 2 * (x.ofLp 0 - A.ofLp 0) ^ 2)) * rexp (-(a / 2 * (x.ofLp 1 - A.ofLp 1) ^ 2)) * rexp (-(a / 2 * (x.ofLp 2 - A.ofLp 2) ^ 2)) * rexp (-(a / 2 * ‖x - A‖ ^ 2)) * ↑f x) -/ ring
  --> e : ∀ (x : Space), oscillatorState (fun x => a) A ![0, 0, 0] x * rexp (-(a / 2) * ‖x - A‖ ^ 2) * ↑f x = √√(a / π) ^ 3 * (gs a A x * ↑f x)
  simp only [sum_shellsBelow, sum_range_one, Nat.sub_zero, e, integral_const_mul] at h
  --> h : … - 2 * a * (↑1 - ↑(![0, 0, 0] 0) - ↑(![0, 0, 0] 1) - ↑(![0, 0, 0] 2)) * (√√(a / π) ^ 3 * ∫ (a_1 : Space), gs a A a_1 * ↑f a_1) ^ 2 ≤ …
  rw [mul_pow, pow_right_comm, sq_sqrt (sqrt_nonneg _), ← p32_eq] at h
  --> h : … - … * (p32 (a / π) * (∫ (a_1 : Space), gs a A a_1 * ↑f a_1) ^ 2) ≤ …
  rw [← sub_le_iff_le_add', le_div_iff₀ (by positivity)]
  --> ⊢ ((∫ (x : Space), gs a A x * (↑f x * ↑f x)) - …) * (2 * a) ≤ ∫ (x : Space), gs a A x * gradSq (↑f) x
  simp [gs, ← sq] at h ⊢; /-> h : 2 * a * ∫ (x : Space), rexp (-(a * ‖x - A‖ ^ 2)) * ↑f x ^ 2 ≤ (∫ (x : Space), rexp (-(a * ‖x - A‖ ^ 2)) * gradSq (↑f) x) + 2 * a * (p32 (a / π) * (∫ (a_1 : Space), rexp (-(a * ‖a_1 - A‖ ^ 2)) * ↑f a_1) ^ 2)  ⊢ ((∫ (x : Space), rexp (-(a * ‖x - A‖ ^ 2)) * ↑f x ^ 2) - p32 (a / π) * (∫ (x : Space), rexp (-(a * ‖x - A‖ ^ 2)) * ↑f x) ^ 2) * (2 * a) ≤ ∫ (x : Space), rexp (-(a * ‖x - A‖ ^ 2)) * gradSq (↑f) x -/ linarith
def pU : Bi F := pot UU (by fun_prop)
lemma crude (H : Cell.Facts) (f : F) : 0 ≤ Numerics.eta * kin f f + pU f f + ∑ b ∈ range nQ, Qm b * p32 (Da (nD+b) / π) * ∑ h ∈ range 4, ip (DD (nD+b) h) f ^ 2 := by
  have a : 0 ≤ ∫ x, (QS Qm x + UU x) * (f.1 x * f.1 x) := integral_nonneg fun x => mul_nonneg (pw H x).1 (mul_self_nonneg _)
  have b : 0 ≤ ∫ x, (Numerics.eta + QS (fun b => -Qm b / Da (nD+b)) x) * gradSq f.1 x := integral_nonneg fun x => mul_nonneg (pw H x).2 (by unfold gradSq; /-> x : Space  ⊢ 0 ≤ ∑ k, pd (unit k) (↑f) x ^ 2 -/ positivity)
  simp only [QS, sg4, ← DD_v, add_mul, sum_mul, mul_assoc] at a b
  --> a : 0 ≤ ∫ (x : Space), ∑ x_1 ∈ range nQ, Qm x_1 * ∑ i ∈ range 4, ↑(DD (nD + x_1) i) x * (↑f x * ↑f x) + UU x * (↑f x * ↑f x)
  --> b : 0 ≤ ∫ (x : Space), eta * gradSq (↑f) x + ∑ x_1 ∈ range nQ, -Qm x_1 / Da (nD + x_1) * ∑ i ∈ range 4, ↑(DD (nD + x_1) i) x * gradSq (↑f) x
  simp (disch := fun_prop) only [integral_add, integral_finsetSum, integral_const_mul] at a b
  --> a : 0 ≤ (∑ x ∈ range nQ, Qm x * ∑ i ∈ range 4, ∫ (a : Space), ↑(DD (nD + x) i) a * (↑f a * ↑f a)) + ∫ (a : Space), UU a * (↑f a * ↑f a)
  --> b : 0 ≤ (eta * ∫ (a : Space), gradSq (↑f) a) + ∑ x ∈ range nQ, -Qm x / Da (nD + x) * ∑ i ∈ range 4, ∫ (a : Space), ↑(DD (nD + x) i) a * gradSq (↑f) a
  have c : ∑ b ∈ range nQ, Qm b * ∑ h ∈ range 4, (∫ x, (DD (nD+b) h).1 x * (f.1 x * f.1 x)) + (∑ b ∈ range nQ, -Qm b / Da (nD+b) * ∑ h ∈ range 4, ∫ x, (DD (nD+b) h).1 x * gradSq f.1 x) / 2 ≤
      ∑ b ∈ range nQ, Qm b * p32 (Da (nD+b) / π) * ∑ h ∈ range 4, ip (DD (nD+b) h) f ^ 2 := by
    simp only [mul_sum, sum_div, ← sum_add_distrib, ip_def, DD_v]
    --> ⊢ ∑ x ∈ range nQ, ∑ x_1 ∈ range 4, ((Qm x * ∫ (x_2 : Space), gs (Da (nD + x)) (rr x_1 (pt (DX (nD + x)))) x_2 * (↑f x_2 * ↑f x_2)) + (-Qm x / Da (nD + x) * ∫ (x_2 : Space), gs (Da (nD + x)) (rr x_1 (pt (DX (nD + x)))) x_2 * gradSq (↑f) x_2) / 2) ≤ ∑ b ∈ range nQ, ∑ i ∈ range 4, Qm b * p32 (Da (nD + b) / π) * (∫ (x : Space), gs (Da (nD + b)) (rr i (pt (DX (nD + b)))) x * ↑f x) ^ 2
    refine sum_le_sum fun b hb => sum_le_sum fun h _ => ?_
    --> b : ℕ;  hb : b ∈ range nQ;  h : ℕ;  x✝ : h ∈ range 4
    --> ⊢ (Qm b * ∫ (x : Space), gs (Da (nD + b)) (rr h (pt (DX (nD + b)))) x * (↑f x * ↑f x)) + (-Qm b / Da (nD + b) * ∫ (x : Space), gs (Da (nD + b)) (rr h (pt (DX (nD + b)))) x * gradSq (↑f) x) / 2 ≤ Qm b * p32 (Da (nD + b) / π) * (∫ (x : Space), gs (Da (nD + b)) (rr h (pt (DX (nD + b)))) x * ↑f x) ^ 2
    linear_combination mul_le_mul_of_nonneg_left (poin (Da_pos (nD+b)) (rr h (pt (DX (nD+b)))) f) (H.2.2.2.1 b (mem_range.1 hb))
  rw [kin_self, pU, pot_def]; /-> ⊢ 0 ≤ (eta * ((∫ (x : Space), gradSq (↑f) x) / 2) + ∫ (x : Space), UU x * (↑f x * ↑f x)) + … -/ linarith
end My
end
end

-- Module Dual
section
noncomputable section
namespace My
open QM Finset Numerics Real
lemma skip0 {p : Prop} [Decidable p] {x : ℝ} (h : p → x = 0) : (if p then 0 else x) = x := by split_ifs with g <;> simp [h, g]
lemma pp (p b) : 0 < Da p + Ua b := add_pos_of_pos_of_nonneg (Da_pos p) (Ua_nn b)
def UD (p g : ℕ) : F := ∑ b ∈ range nb, ∑ h ∈ range 4, PK p b h • GS _ (pp p b) (rr g (pt (PX p b h)))
lemma UD_v (p g x) : (UD p g).1 x = UU x * (DD p g).1 x := by
  rw [← UU_rr g]
  --> ⊢ ↑(UD p g) x = UU (rr g x) * ↑(DD p g) x
  simp only [UD, Submodule.coe_sum, Finset.sum_apply, Submodule.coe_smul, Pi.smul_apply, GS, DD_v, gs_rr, UU, sum_mul]
  --> ⊢ ∑ x_1 ∈ range nb, ∑ x_2 ∈ range 4, PK p x_1 x_2 • gs (Da p + Ua x_1) (pt (PX p x_1 x_2)) (rr g x) = ∑ i ∈ range nb, Uc i * sg4 (Ua i) (pt (UX i)) (rr g x) * gs (Da p) (pt (DX p)) (rr g x)
  refine sum_congr rfl fun b _ => ?_
  --> b : ℕ;  x✝ : b ∈ range nb
  --> ⊢ ∑ x_1 ∈ range 4, PK p b x_1 • gs (Da p + Ua b) (pt (PX p b x_1)) (rr g x) = Uc b * sg4 (Ua b) (pt (UX b)) (rr g x) * gs (Da p) (pt (DX p)) (rr g x)
  rw [sg4, ← mult_sum b fun A => gs (Ua b) A (rr g x), mul_sum, sum_mul]; refine sum_congr rfl fun h _ => ?_
  --> h : ℕ;  x✝ : h ∈ range 4
  --> ⊢ PK p b h • gs (Da p + Ua b) (pt (PX p b h)) (rr g x) = Uc b * (↑(mult b h) * gs (Ua b) (rr h (pt (UX b))) (rr g x)) * gs (Da p) (pt (DX p)) (rr g x)
  rw [mul_assoc, mul_assoc, mul_comm (gs _ _ _), gs_mul (pp p b), nsq]
  --> ⊢ … = Uc b * (↑(mult b h) * (rexp (-(Da p * Ua b / (Da p + Ua b)) * sq2 ((pt (DX p)).ofLp 0 - (rr h (pt (UX b))).ofLp 0) ((pt (DX p)).ofLp 1 - (rr h (pt (UX b))).ofLp 1) ((pt (DX p)).ofLp 2 - (rr h (pt (UX b))).ofLp 2)) * gs (Da p + Ua b) (productCentre (Da p) (pt (DX p)) (Ua b) (rr h (pt (UX b)))) (rr g x)))
  have : productCentre (Da p) (pt (DX p)) (Ua b) (rr h (pt (UX b))) = pt (PX p b h) := by apply ext3 <;> simp [productCentre, PX]
  simp only [this, PK, smul_eq_mul, mul_assoc]; /-> ⊢ Uc b * (↑(mult b h) * (rexp (-(Da p * Ua b / (Da p + Ua b)) * sq2 (DX p 0 - rf h 0 * UX b 0) (DX p 1 - rf h 1 * UX b 1) (DX p 2 - UX b 2)) * …)) = Uc b * (↑(mult b h) * (… * gs (Da p + Ua b) (pt (PX p b h)) (rr g x))) -/ rfl
def Eqv (e : ℕ → F) : Prop := ∀ g x, (e g).1 x = (e 0).1 (rr g x)
lemma eD (d) : Eqv (DD d) := fun g x => by simp [DD_v, gs_rr]
lemma eU (d) : Eqv (UD d) := fun g x => by simp [UD_v, UU_rr, eD d g x]
lemma rr_c (h g A) : rr h (rr g A) = rr g (rr h A) := by apply ext3 <;> simp [mul_left_comm]
lemma Eqv.x {e} (he : Eqv e) (h g x) : (e g).1 (rr h x) = (e (x4 h g)).1 x := by rw [he, he (x4 h g), rr_x, rr_c]
lemma x4s (h) : x4 h h = 0 := by unfold x4; omega
lemma x4c (h g) : x4 h g = x4 g h := by unfold x4; omega
lemma Eqv.ip {e f} (he : Eqv e) (hf : Eqv f) (h g) : ip (e h) (f g) = ip (e 0) (f (x4 h g)) := by
  rw [ip_def, ← rr_int h]; /-> ⊢ ∫ (x : Space), ↑(e h) (rr h x) * ↑(f g) (rr h x) = (My.ip (e 0)) (f (x4 h g)) -/ simp only [he.x, hf.x, x4s, ip_def]
lemma Eqv.cou {e f} (he : Eqv e) (hf : Eqv f) (h g) : cou (e h) (f g) = cou (e 0) (f (x4 h g)) := by
  rw [cou_def, cou_def, ← rr_int h]; congr 1; ext x; rw [← rr_int h]; /-> x : Space  ⊢ ∫ (x_1 : Space), ↑(e h) (rr h x) * ↑(f g) (rr h x_1) / ‖rr h x - rr h x_1‖ = ∫ (y : Space), ↑(e 0) x * ↑(f (x4 h g)) y / ‖x - y‖ -/ simp only [he.x, hf.x, x4s, rr_n]
lemma kin_DD (d e h g) : kin (DD d h) (DD e g) = Kin d e (x4 h g) := by
  rw [kin_def, DD_v, DD_v, gs_kin (add_pos (Da_pos _) (Da_pos _)), rr_m, ← rr_x, dst_eq]; /-> ⊢ kinf (Da d) (Da e) (dst d e (x4 h g)) = Kin d e (x4 h g) -/ rfl
lemma UD_l (B : Bi F) (p g f) : B (UD p g) f = ∑ b ∈ range nb, ∑ h ∈ range 4, PK p b h * B (GS _ (pp p b) (rr g (pt (PX p b h)))) f := by
  simp only [UD, map_sum, map_smul, LinearMap.sum_apply, LinearMap.smul_apply, smul_eq_mul]
lemma ip_UD (p q h g) : ip (UD p h) (DD q g) = UT p q (x4 h g) := by
  rw [(eU p).ip (eD q), UD_l, UT]; congr! 2 with b _ k
  --> b : ℕ;  a✝¹ : b ∈ range nb;  k : ℕ;  a✝ : k ∈ range 4
  --> ⊢ PK p b k * (ip (GS (Da p + Ua b) ⋯ (rr 0 (pt (PX p b k))))) (DD q (x4 h g)) = if mult b k = 0 then 0 else PK p b k * ovl (Da p + Ua b) (Da q) (sq2 (PX p b k 0 - rf (x4 h g) 0 * DX q 0) (PX p b k 1 - rf (x4 h g) 1 * DX q 1) (PX p b k 2 - DX q 2))
  rw [skip0 fun h => by simp [PK, h], ip_def, rr_z]; simp only [GS, DD_v]; rw [gs_ov (add_pos (pp _ _) (Da_pos _)), nsq]; /-> ⊢ PK p b k * ovl (Da p + Ua b) (Da q) (sq2 ((pt (PX p b k)).ofLp 0 - (rr (x4 h g) (pt (DX q))).ofLp 0) ((pt (PX p b k)).ofLp 1 - (rr (x4 h g) (pt (DX q))).ofLp 1) ((pt (PX p b k)).ofLp 2 - (rr (x4 h g) (pt (DX q))).ofLp 2)) = … -/ rfl
lemma pU_ip (p g f) : pU (DD p g) f = ip (UD p g) f := by simp only [pU, pot_def, ip_def, UD_v, mul_assoc]
lemma cou_RV (p a ha A) : cou (UD p 0) (GS a ha A) = p32 (π/a) * RV p (1/a) (A 0) (A 1) (A 2) := by
  rw [UD_l]; simp only [RV, mul_sum]; congr! 2 with b _ k
  --> b : ℕ;  a✝¹ : b ∈ range nb;  k : ℕ;  a✝ : k ∈ range 4
  --> ⊢ PK p b k * (cou (GS (Da p + Ua b) ⋯ (rr 0 (pt (PX p b k))))) (GS a ha A) = p32 (π / a) * if mult b k = 0 then 0 else PC p b k * soft (√(1 / (PI p b + 1 / a))) (sq2 (PX p b k 0 - A.ofLp 0) (PX p b k 1 - A.ofLp 1) (PX p b k 2 - A.ofLp 2))
  rw [skip0 fun h => by simp [PC, PK, h], cou_def, rr_z]; simp only [GS]; rw [gs_cou (pp _ _) ha, nsq]
  --> ⊢ PK p b k * (p32 (π / (Da p + Ua b)) * p32 (π / a) * soft (√(1 / (1 / (Da p + Ua b) + 1 / a))) (sq2 ((pt (PX p b k)).ofLp 0 - A.ofLp 0) ((pt (PX p b k)).ofLp 1 - A.ofLp 1) ((pt (PX p b k)).ofLp 2 - A.ofLp 2))) = p32 (π / a) * (PC p b k * …)
  simp only [PC, PI, pt0, pt1, pt2]; /-> ⊢ PK p b k * (… * soft … …) = p32 (π / a) * (PK p b k * p32 (π / (Da p + Ua b)) * soft (√(1 / (1 / (Da p + Ua b) + 1 / a))) (sq2 (PX p b k 0 - A.ofLp 0) (PX p b k 1 - A.ofLp 1) (PX p b k 2 - A.ofLp 2))) -/ ring
lemma cou_RR (p q g) : cou (UD p 0) (UD q g) = RRf p q g := by
  rw [cou_comm, UD_l, RRf]; congr! 2 with b _ k
  --> b : ℕ;  a✝¹ : b ∈ range nb;  k : ℕ;  a✝ : k ∈ range 4
  --> ⊢ PK q b k * (cou (GS (Da q + Ua b) ⋯ (rr g (pt (PX q b k))))) (UD p 0) = if mult b k = 0 then 0 else PC q b k * RV p (PI q b) (rf g 0 * PX q b k 0) (rf g 1 * PX q b k 1) (PX q b k 2)
  rw [skip0 fun h => by simp [PC, PK, h], cou_comm, cou_RV, ← mul_assoc]; /-> ⊢ PK q b k * p32 (π / (Da q + Ua b)) * RV p (1 / (Da q + Ua b)) ((rr g (pt (PX q b k))).ofLp 0) ((rr g (pt (PX q b k))).ofLp 1) ((rr g (pt (PX q b k))).ofLp 2) = … -/ rfl
lemma can2 (x y g) : canon x y (canon x y g) = canon x y g := by unfold canon; /-> ⊢ ((if x = 0 then 0 else ((if x = 0 then 0 else g % 2) + if y = 0 then 0 else 2 * (g / 2 % 2)) % 2) + if y = 0 then 0 else 2 * (((if x = 0 then 0 else g % 2) + if y = 0 then 0 else 2 * (g / 2 % 2)) / 2 % 2)) = (if x = 0 then 0 else g % 2) + if y = 0 then 0 else 2 * (g / 2 % 2) -/ split_ifs <;> omega
lemma UD_can (p g) : UD p (canon (DX p 0) (DX p 1) g) = UD p g := Subtype.ext (funext fun x => by simp only [UD_v, DD_v, rr_can])
def rho (i : ℕ) : ℕ → F := if i < nA + n0 then DD (pr i) else UD (pr i)
lemma eR (i) : Eqv (rho i) := by unfold rho; split_ifs; /-> h✝ : i < nA + n0  ⊢ Eqv (DD (pr i)) -/ exacts [eD _, eU _]
lemma rawC_eq {i j} (l : j ≤ i) (h g) : cou (rho i h) (rho j g) = rawC i j (x4 h g) := by
  rw [(eR i).cou (eR j)]; generalize x4 h g = g
  --> ⊢ (cou (rho i 0)) (rho j g) = rawC i j g
  simp only [rho, rawC]; split_ifs with a b b
  --> a : i < nA + n0;  b : j < nA + n0
  --> ⊢ (cou (DD (pr i) 0)) (DD (pr j) g) = p32 (π / Da (pr i)) * p32 (π / Da (pr j)) * soft (√(1 / (1 / Da (pr i) + 1 / Da (pr j)))) (dst (pr i) (pr j) g)
  · rw [cou_def, DD_v, DD_v, gs_cou (Da_pos _) (Da_pos _), rr_z, dst_eq]
  --> a : i < nA + n0;  b : ¬j < nA + n0
  --> ⊢ (cou (DD (pr i) 0)) (UD (pr j) g) = p32 (π / Da (pr i)) * p32 (π / Da (pr j)) * soft (√(1 / (1 / Da (pr i) + 1 / Da (pr j)))) (dst (pr i) (pr j) g)
  · omega
  --> a : ¬i < nA + n0;  b : j < nA + n0
  --> ⊢ (cou (UD (pr i) 0)) (DD (pr j) g) = RDt (pr i) (pr j) (canon (DX (pr i) 0) (DX (pr i) 1) g)
  · have s (g) : cou (UD (pr i) 0) (DD (pr j) g) = cou (UD (pr i) g) (DD (pr j) 0) := by rw [(eU _).cou (eD _), (eU _).cou (eD _) g, x4c]
    rw [RDt, if_pos (can2 ..), s, ← UD_can, ← s, DD, cou_RV]; /-> ⊢ p32 (π / Da (pr j)) * RV (pr i) (1 / Da (pr j)) ((rr … (pt (DX (pr j)))).ofLp 0) ((rr (canon (DX (pr i) 0) (DX (pr i) 1) g) (pt (DX (pr j)))).ofLp 1) ((rr (canon (DX (pr i) 0) (DX (pr i) 1) g) (pt (DX (pr j)))).ofLp 2) = RDf (pr i) (pr j) (canon (DX (pr i) 0) (DX (pr i) 1) g) -/ rfl
  --> a : ¬i < nA + n0;  b : ¬j < nA + n0
  --> ⊢ (cou (UD (pr i) 0)) (UD (pr j) g) = RRt (pr i) (pr j) (can (pr i) (pr j) g)
  · have s (g) : cou (UD (pr i) 0) (UD (pr j) g) = cou (UD (pr i) g) (UD (pr j) 0) := by rw [(eU _).cou (eU _), (eU _).cou (eU _) g, x4c]
    have c (p q g) : can p q (can p q g) = can p q g := by unfold can canon; split_ifs <;> omega
    rw [RRt, if_pos ⟨by unfold pr; split_ifs <;> omega, c ..⟩, ← cou_RR, can, s (canon _ _ _), UD_can, ← s, UD_can]
def el (i g : ℕ) : F × F := (rho i g, be i • DD (pr i) g)
def GB : Bi (F × F) := mkB (fun e f => cou e.1 f.1 / (2*π) + ip e.1 f.2 + ip f.1 e.2 + kin e.2 f.2)
  (fun e f => by rw [cou_comm, kin_comm]; ring) (fun _ _ _ => by simp; ring) (fun _ _ _ => by simp; /-> ⊢ x✝² * (cou x✝¹.1) x✝.1 / (2 * π) + x✝² * (ip x✝¹.1) x✝.2 + x✝² * (ip x✝.1) x✝¹.2 + x✝² * (kin x✝¹.2) x✝.2 = x✝² * ((cou x✝¹.1) x✝.1 / (2 * π) + (ip x✝¹.1) x✝.2 + (ip x✝.1) x✝¹.2 + (kin x✝¹.2) x✝.2) -/ ring)
lemma GB_def (e f) : GB e f = cou e.1 f.1 / (2*π) + ip e.1 f.2 + ip f.1 e.2 + kin e.2 f.2 := rfl
lemma GB_el (i j h g) : GB (el i h) (el j g) = raw (max i j) (min i j) (x4 h g) := by
  wlog l : j ≤ i
  --> this : ∀ (i j h g : ℕ), j ≤ i → (GB (el i h)) (el j g) = raw (max i j) (min i j) (x4 h g);  l : ¬j ≤ i
  · rw [max_comm, min_comm, x4c, ← this j i g h (by omega), GB_def, GB_def, cou_comm, kin_comm]; /-> ⊢ (cou (el j g).1) (el i h).1 / (2 * π) + (ip (el i h).1) (el j g).2 + (ip (el j g).1) (el i h).2 + (kin (el j g).2) (el i h).2 = (cou (el j g).1) (el i h).1 / (2 * π) + (ip (el j g).1) (el i h).2 + (ip (el i h).1) (el j g).2 + (kin (el j g).2) (el i h).2 -/ ring
  --> l : j ≤ i
  have I (i j h g) : be j * ip (rho i h) (DD (pr j) g) = rawI i j (x4 h g) := by
    rw [rawI, skip0 fun h => by simp [be, h], rho]; /-> ⊢ be j * (ip ((if i < nA + n0 then DD (pr i) else UD (pr i)) h)) (DD (pr j) g) = be j * if i < nA + n0 then Sov (pr i) (pr j) (x4 h g) else UT (pr i) (pr j) (x4 h g) -/ split_ifs <;> simp only [ip_DD, ip_UD]
  rw [max_eq_left l, min_eq_right l, raw, if_pos l, skip0 fun h => by simp [be, h], GB_def]
  --> ⊢ (cou (el i h).1) (el j g).1 / (2 * π) + (ip (el i h).1) (el j g).2 + (ip (el j g).1) (el i h).2 + (kin (el i h).2) (el j g).2 = rawC i j (x4 h g) / (2 * π) + rawI i j (x4 h g) + rawI j i (x4 h g) + be i * be j * Kin (pr i) (pr j) (x4 h g)
  simp only [el, map_smul, LinearMap.smul_apply, smul_eq_mul, I, rawC_eq l, kin_DD, x4c g]; /-> ⊢ … + be j * (be i * Kin (pr i) (pr j) (x4 h g)) = rawC i j (x4 h g) / (2 * π) + rawI i j (x4 h g) + rawI j i (x4 h g) + … -/ ring
def lf (u : F) : F × F →ₗ[ℝ] ℝ := (ip u).coprod (kin u)
lemma dual2 (u : F) (e) : 2 * lf u e - GB e e ≤ kin u u := by
  have := dual e.1 (u - e.2)
  --> this : 2 * (ip e.1) (u - e.2) - (cou e.1) e.1 / (2 * π) ≤ (kin (u - e.2)) (u - e.2)
  simp only [map_sub, LinearMap.sub_apply, kin_comm _ u, ip_comm _ u] at this
  --> this : 2 * ((ip u) e.1 - (ip e.1) e.2) - (cou e.1) e.1 / (2 * π) ≤ (kin u) u - (kin u) e.2 - ((kin u) e.2 - (kin e.2) e.2)
  simp only [lf, LinearMap.coprod_apply, GB_def]; /-> ⊢ 2 * ((ip u) e.1 + (kin u) e.2) - ((cou e.1) e.1 / (2 * π) + (ip e.1) e.2 + (ip e.1) e.2 + (kin e.2) e.2) ≤ (kin u) u -/ linarith
def yy (u : F) (s i : ℕ) : ℝ := lf u (sy s (el i))
lemma yy_D (u s) {i} (h : i < nA) : yy u s i = ip u (sy s (DD i)) := by
  simp [yy, sy, lf, el, rho, pr, be, h, show i < nA + n0 by omega]
lemma Gm_sy (s i j) : Gm s i j = Gm s j i := by
  by_cases h : i = j
  --> h : i = j
  · rw [h]
  --> h : ¬i = j
  simp only [Gm, max_comm i, min_comm i, h, Ne.symm h, if_false]
lemma kin_low (u : F) : ∃ c : ℕ → ℕ → ℝ, (∀ s < 4, ∀ i < nT, yy u s i = ∑ j ∈ range nT, c s j * Gm s j i) ∧ ∑ s ∈ range 4, quad nT (Gm s) (c s) ≤ kin u u := by
  obtain ⟨ε, e0, he⟩ : ∃ ε : ℕ → ℝ, (∀ i, 0 < ε i) ∧ ∀ s c, quad nT (Gm s) c = quad nT (fun i j => ∑ g ∈ range 4, chi s g * raw (max i j) (min i j) g) c + ∑ i ∈ range nT, ε i * c i ^ 2 :=
    ⟨_, by intro i; exact div_pos (add_pos_of_nonneg_of_pos (abs_nonneg (raw i i 0)) (by norm_num : (0:ℝ) < 0.000000000000000000000000000001)) (by norm_num : (0:ℝ) < 2000000000000), fun s c => by rw [← quad_diagonal, ← quad_add]; /-> s : ℕ;  c : ℕ → ℝ  ⊢ quad nT (Gm s) c = quad nT (fun i j => ∑ g ∈ range 4, chi s g * raw (max i j) (min i j) g + if i = j then (|raw i i 0| + 1e-30) / 2000000000000 else 0) c -/ rfl⟩
  have k := cmb_2 GB el (fun i j g => raw (max i j) (min i j) g) GB_el nT
  --> k : ∀ (c : ℕ → ℕ → ℝ), (GB (cmb nT c el)) (cmb nT c el) = ∑ s ∈ range 4, quad nT (fun i j => ∑ g ∈ range 4, chi s g * raw (max i j) (min i j) g) (c s)
  have ps (s) (hs : s < 4) (c) : 0 ≤ quad nT (fun i j => ∑ g ∈ range 4, chi s g * raw (max i j) (min i j) g) c := by
    have := dual2 0 (cmb nT (fun t => if t = s then c else 0) el)
    --> this : 2 * (lf 0) (cmb nT (fun t => if t = s then c else 0) el) - (GB (cmb nT (fun t => if t = s then c else 0) el)) (cmb nT (fun t => if t = s then c else 0) el) ≤ (kin 0) 0
    rw [k, sum_eq_single_of_mem s (mem_range.2 hs) fun t _ h => by simp [h, quad]] at this
    --> this : … - quad nT (fun i j => ∑ g ∈ range 4, chi s g * raw (max i j) (min i j) g) (if s = s then c else 0) ≤ (kin 0) 0
    simpa [lf] using this
  have ex (s) (hs : s < 4) : ∃ c : ℕ → ℝ, ∀ i < nT, yy u s i = ∑ j ∈ range nT, c j * Gm s j i := by
    let M : Matrix (Fin nT) (Fin nT) ℝ := .of fun i j => Gm s i j
    let X (c : Fin nT → ℝ) (j : ℕ) : ℝ := if h : j < nT then c ⟨j,h⟩ else 0
    have hX (c) (i : Fin nT) : M.vecMulLinear c i = ∑ j ∈ range nT, X c j * Gm s j i := by
      simp [sum_range, X, M, Matrix.vecMul, dotProduct]
    obtain ⟨c, hc⟩ := LinearMap.surjective_of_injective (f := M.vecMulLinear) ((injective_iff_map_eq_zero _).2 fun c h => by
      --> c : Fin nT → ℝ;  h : M.vecMulLinear c = 0  ⊢ c = 0
      have z : quad nT (Gm s) (X c) = 0 := by rw [quad, sum_comm, sum_range]; simp only [← sum_mul, ← hX, h]; /-> ⊢ ∑ x, 0 x * X c ↑x = 0 -/ simp
      ext i
      --> i : Fin nT  ⊢ c i = 0 i
      have a := single_le_sum (f := fun i => ε i * X c i ^ 2) (fun i _ => mul_nonneg (e0 i).le (sq_nonneg _)) (mem_range.2 i.2)
      --> a : ε ↑i * X c ↑i ^ 2 ≤ ∑ x ∈ range nT, ε x * X c x ^ 2
      have : X c i ^ 2 ≤ 0 := nonpos_of_mul_nonpos_right (by linarith [he s (X c), ps s hs (X c)]) (e0 i)
      simpa [X] using this) fun i => yy u s i
    --> c : Fin nT → ℝ;  hc : M.vecMulLinear c = fun i => yy u s ↑i
    exact ⟨X c, fun i hi => by rw [← hX c ⟨i,hi⟩, hc]⟩
  choose! c hc using ex
  --> c : ℕ → ℕ → ℝ;  hc : ∀ s < 4, ∀ i < nT, yy u s i = ∑ j ∈ range nT, c s j * Gm s j i
  refine ⟨c, hc, le_trans ?_ (dual2 u (cmb nT c el))⟩
  --> ⊢ ∑ s ∈ range 4, quad nT (Gm s) (c s) ≤ 2 * (lf u) (cmb nT c el) - (GB (cmb nT c el)) (cmb nT c el)
  rw [k, cmb_l, mul_sum, ← sum_sub_distrib]; refine sum_le_sum fun s hs => ?_
  --> s : ℕ;  hs : s ∈ range 4
  --> ⊢ quad nT (Gm s) (c s) ≤ 2 * ∑ i ∈ range nT, c s i * (lf u) (sy s (el i)) - quad nT (fun i j => ∑ g ∈ range 4, chi s g * raw (max i j) (min i j) g) (c s)
  have : ∑ i ∈ range nT, c s i * lf u (sy s (el i)) = quad nT (Gm s) (c s) := by
    rw [quad, sum_comm]; refine sum_congr rfl fun i hi => ?_
    --> i : ℕ;  hi : i ∈ range nT  ⊢ c s i * (lf u) (sy s (el i)) = ∑ x ∈ range nT, c s x * Gm s x i * c s i
    rw [← sum_mul, ← hc s (mem_range.1 hs) i (mem_range.1 hi), mul_comm, yy]
  rw [this, he]; /-> ⊢ … + ∑ i ∈ range nT, ε i * c s i ^ 2 ≤ 2 * (quad nT (fun i j => ∑ g ∈ range 4, chi s g * raw (max i j) (min i j) g) (c s) + ∑ i ∈ range nT, ε i * c s i ^ 2) - quad nT (fun i j => ∑ g ∈ range 4, chi s g * raw (max i j) (min i j) g) (c s) -/ linarith [sum_nonneg (s := range nT) fun i _ => mul_nonneg (e0 i).le (sq_nonneg (c s i))]
lemma pot_low (H : Cell.Facts) (u : F) : ∑ s ∈ range 4, quad nR (Nb s) (fun i => yy u s (nD + i)) ≤ Numerics.eta * kin u u + pU u u := by
  obtain ⟨c, hc⟩ : ∃ c : ℕ → ℕ → ℝ, ∀ s p, ∑ i ∈ range nR, Pj s p i * yy u s (nD+i) = c s p := ⟨_, fun _ _ => rfl⟩
  have h := crude H (u - cmb n0 c DD)
  --> h : 0 ≤ eta * (kin (u - cmb n0 c DD)) (u - cmb n0 c DD) + (pU (u - cmb n0 c DD)) (u - cmb n0 c DD) + ∑ b ∈ range nQ, Qm b * p32 (Da (nD + b) / π) * ∑ h ∈ range 4, (ip (DD (nD + b) h)) (u - cmb n0 c DD) ^ 2
  obtain ⟨q, hq⟩ : ∃ q : Bi F, ∀ f g, q f g = Numerics.eta * kin f g + pU f g := ⟨Numerics.eta • kin + pU, fun _ _ => rfl⟩
  have qs (f g) : q f g = q g f := by rw [hq, hq, kin_comm, pU, pot_comm]
  have q2 := cmb_2 q DD (fun p q g => Numerics.eta * Kin p q g + UT p q g) (fun _ _ _ _ => by rw [hq, kin_DD, pU_ip, ip_UD]) n0 c
  --> q2 : (q (cmb n0 c DD)) (cmb n0 c DD) = ∑ s ∈ range 4, quad n0 (fun i j => ∑ g ∈ range 4, chi s g * (eta * Kin i j g + UT i j g)) (c s)
  have q1 (s p) : q u (sy s (DD p)) = yy u s (nD + (nQ + n0 + p)) := by
    rw [show nD + (nQ + n0 + p) = nA + n0 + p by unfold nA; /-> ⊢ nD + (nQ + n0 + p) = nD + nQ + n0 + p -/ omega]
    --> ⊢ (q u) (sy s (DD p)) = yy u s (nA + n0 + p)
    simp only [yy, sy, map_sum, map_smul]; congr! 2
    --> a✝ : x✝ ∈ range 4  ⊢ (q u) (DD p x✝) = (lf u) (el (nA + n0 + p) x✝)
    rw [qs, hq, pU_ip, kin_comm, ip_comm]
    --> ⊢ eta * (kin u) (DD p x✝) + (ip u) (UD p x✝) = (lf u) (el (nA + n0 + p) x✝)
    simp [lf, el, rho, pr, be, show ¬ nA + n0 + p < nA by omega, add_comm (ip _ _)]
  have pa (d f) : ∑ h ∈ range 4, ip (DD d h) f ^ 2 = ∑ s ∈ range 4, ip (sy s (DD d)) f ^ 2 := by
    simpa [s4, x4, chi, sq] using pars (ip.flip f) (DD d) (DD d) four_pos four_pos
  rw [← hq] at h ⊢
  --> h : 0 ≤ (q (u - cmb n0 c DD)) (u - cmb n0 c DD) + …
  --> ⊢ (∑ s ∈ range 4, quad nR (Nb s) fun i => yy u s (nD + i)) ≤ (q u) u
  simp only [pa, mul_sum] at h
  --> h : 0 ≤ … + ∑ x ∈ range nQ, ∑ i ∈ range 4, Qm x * p32 (Da (nD + x) / π) * (ip (sy i (DD (nD + x)))) (u - cmb n0 c DD) ^ 2
  rw [sum_comm] at h
  --> h : 0 ≤ … + ∑ y ∈ range 4, ∑ x ∈ range nQ, Qm x * p32 (Da (nD + x) / π) * (ip (sy y (DD (nD + x)))) (u - cmb n0 c DD) ^ 2
  simp only [map_sub, LinearMap.sub_apply, qs _ u, q2, cmb_l (q u), q1] at h
  --> h : 0 ≤ (q u) u - ∑ x ∈ range 4, ∑ x_1 ∈ range n0, c x x_1 * yy u x (nD + (nQ + n0 + x_1)) - (∑ x ∈ range 4, ∑ x_1 ∈ range n0, c x x_1 * yy u x (nD + (nQ + n0 + x_1)) - ∑ s ∈ range 4, quad n0 (fun i j => ∑ g ∈ range 4, chi s g * (eta * Kin i j g + UT i j g)) (c s)) + ∑ x ∈ range 4, ∑ x_1 ∈ range nQ, Qm x_1 * p32 (Da (nD + x_1) / π) * ((ip (sy x (DD (nD + x_1)))) u - (ip (sy x (DD (nD + x_1)))) (cmb n0 c DD)) ^ 2
  have : ∑ s ∈ range 4, quad nR (Nb s) (fun i => yy u s (nD + i)) = ∑ s ∈ range 4, (2 * ∑ p ∈ range n0, c s p * yy u s (nD + (nQ+n0+p)) -
      quad n0 (fun p q => ∑ g ∈ range 4, chi s g * (Numerics.eta * Kin p q g + UT p q g)) (c s) -
      ∑ b ∈ range nQ, Qm b * p32 (Da (nD+b) / π) * (ip (sy s (DD (nD+b))) u - ip (sy s (DD (nD+b))) (cmb n0 c DD))^2) := by
    refine sum_congr rfl fun s hs => ?_
    --> s : ℕ;  hs : s ∈ range 4  ⊢ (quad nR (Nb s) fun i => yy u s (nD + i)) = … - …
    have k (m : ℝ) (j) (hj : j < nR) (w : ℕ → ℝ) : ∑ i ∈ range nR, ((if i = j then m else 0) - ∑ q ∈ range n0, w q * Pj s q i) * yy u s (nD+i) = m * yy u s (nD+j) - ∑ q ∈ range n0, w q * c s q := by
      simp only [sub_mul, sum_sub_distrib, sum_mul, ← hc, mul_sum]; rw [sum_comm]; /-> ⊢ ∑ x ∈ range nR, (if x = j then m else 0) * yy u s (nD + x) - ∑ y ∈ range n0, ∑ x ∈ range nR, w y * Pj s y x * yy u s (nD + x) = m * yy u s (nD + j) - ∑ x ∈ range n0, ∑ i ∈ range nR, w x * (Pj s x i * yy u s (nD + i)) -/ simp [hj, mul_assoc]
    conv_lhs => unfold Nb; simp only [quad_sub, quad_sum, quad_mul, quad_outer, hc]
    --> ⊢ ∑ x ∈ range n0, c s x * ∑ i ∈ range nR, wv s x i * yy u s (nD + i) - ∑ x ∈ range nQ, Qw x * ((∑ i ∈ range nR, qv s i x * yy u s (nD + i)) * ∑ i ∈ range nR, qv s i x * yy u s (nD + i)) = …
    congr 1
    --> ⊢ ∑ x ∈ range n0, c s x * ∑ i ∈ range nR, wv s x i * yy u s (nD + i) = 2 * ∑ p ∈ range n0, c s p * yy u s (nD + (nQ + n0 + p)) - quad n0 (fun p q => ∑ g ∈ range 4, chi s g * (eta * Kin p q g + UT p q g)) (c s)
    · rw [quad, mul_sum, ← sum_sub_distrib]
      --> ⊢ … = ∑ x ∈ range n0, (2 * (c s x * yy u s (nD + (nQ + n0 + x))) - ∑ j ∈ range n0, (c s x * ∑ g ∈ range 4, chi s g * (eta * Kin x j g + UT x j g)) * c s j)
      refine sum_congr rfl fun p hp => ?_
      --> p : ℕ;  hp : p ∈ range n0
      --> ⊢ c s p * ∑ i ∈ range nR, wv s p i * yy u s (nD + i) = 2 * (c s p * yy u s (nD + (nQ + n0 + p))) - ∑ j ∈ range n0, (c s p * ∑ g ∈ range 4, chi s g * (eta * Kin p j g + UT p j g)) * c s j
      rw [mem_range] at hp
      --> hp : p < n0
      have z (a b : ℝ) : (if b = 0 then 0 else a * b) = a * b := skip0 fun h => by simp [h]
      simp only [wv, z, Nat.cast_ite, Nat.cast_ofNat, Nat.cast_zero]; rw [k _ _ (by unfold nR; omega), mul_sub, mul_sum]; simp only [mul_assoc]; /-> ⊢ c s p * (2 * yy u s (nD + (nQ + n0 + p))) - ∑ i ∈ range n0, c s p * ((∑ g ∈ range 4, chi s g * (eta * Kin p i g + UT p i g)) * c s i) = … - ∑ x ∈ range n0, c s p * ((∑ g ∈ range 4, chi s g * (eta * Kin p x g + UT p x g)) * c s x) -/ ring
    --> ⊢ ∑ x ∈ range nQ, Qw x * ((∑ i ∈ range nR, qv s i x * yy u s (nD + i)) * ∑ i ∈ range nR, qv s i x * yy u s (nD + i)) = ∑ b ∈ range nQ, Qm b * p32 (Da (nD + b) / π) * ((ip (sy s (DD (nD + b)))) u - (ip (sy s (DD (nD + b)))) (cmb n0 c DD)) ^ 2
    · refine sum_congr rfl fun b hb => ?_
      --> b : ℕ;  hb : b ∈ range nQ
      --> ⊢ Qw b * ((∑ i ∈ range nR, qv s i b * yy u s (nD + i)) * ∑ i ∈ range nR, qv s i b * yy u s (nD + i)) = …
      rw [mem_range] at hb hs
      --> hs : s < 4;  hb : b < nQ
      simp only [qv, Nat.cast_ite, Nat.cast_one, Nat.cast_zero]; rw [k _ _ (by unfold nR; omega), yy_D _ _ (by unfold nA; omega), ip_comm u, cmb_1 ip _ DD _ (ip_DD _) hs]
      --> ⊢ Qw b * ((1 * (ip (sy s (DD (nD + b)))) u - ∑ q ∈ range n0, SQ s b q * c s q) * (1 * (ip (sy s (DD (nD + b)))) u - ∑ q ∈ range n0, SQ s b q * c s q)) = Qm b * p32 (Da (nD + b) / π) * ((ip (sy s (DD (nD + b)))) u - ∑ j ∈ range n0, c s j * ∑ g ∈ range 4, chi s g * Sov (nD + b) j g) ^ 2
      simp only [Qw, SQ, sq, one_mul, mul_comm (c s _)]
  rw [this, sum_sub_distrib, sum_sub_distrib, ← mul_sum]; /-> ⊢ 2 * ∑ i ∈ range 4, ∑ p ∈ range n0, c i p * yy u i (nD + (nQ + n0 + p)) - ∑ x ∈ range 4, quad n0 (fun p q => ∑ g ∈ range 4, chi x g * (eta * Kin p q g + UT p q g)) (c x) - ∑ x ∈ range 4, ∑ b ∈ range nQ, Qm b * p32 (Da (nD + b) / π) * ((ip (sy x (DD (nD + b)))) u - (ip (sy x (DD (nD + b)))) (cmb n0 c DD)) ^ 2 ≤ (q u) u -/ linarith
end My
end
end

-- Module Win
section
noncomputable section
namespace My
open QM Finset Numerics Fock
open scoped InnerProductSpace

def an (s : ℕ) : F →ₗ[ℝ] Fock →ₗ[ℝ] Fock where
  toFun f := destroy s f.1
  map_add' f g := LinearMap.ext fun Φ => by
    --> ⊢ (destroy s ↑(f + g)) Φ = (destroy s ↑f + destroy s ↑g) Φ
    have := destroy_sum s Φ (I := univ) (F := fun i => (![f,g] i).1) (fun _ _ => F.ra _) 1
    --> this : (destroy s fun y => ∑ a, 1 a * ↑(![f, g] a) y) Φ = ∑ a, 1 a • (destroy s ↑(![f, g] a)) Φ
    simp at this; /-> this : (destroy s fun y => ↑f y + ↑g y) Φ = (destroy s ↑f) Φ + (destroy s ↑g) Φ -/ exact this
  map_smul' c f := LinearMap.ext fun Φ => by
    --> ⊢ (destroy s ↑(c • f)) Φ = ((RingHom.id ℝ) c • destroy s ↑f) Φ
    have := destroy_sum s Φ (I := {0}) (F := fun _ : ℕ => f.1) (fun _ _ => F.ra _) fun _ => c
    --> this : (destroy s fun y => ∑ a ∈ {0}, c * ↑f y) Φ = ∑ a ∈ {0}, c • (destroy s ↑f) Φ
    simp at this; /-> this : (destroy s fun y => c * ↑f y) Φ = c • (destroy s ↑f) Φ -/ exact this
def cr (s : ℕ) : F →ₗ[ℝ] Fock →ₗ[ℝ] Fock where
  toFun f := create s f.1
  map_add' f g := LinearMap.ext fun Φ => by
    --> ⊢ (create s ↑(f + g)) Φ = (create s ↑f + create s ↑g) Φ
    have := create_sum s Φ (I := univ) (F := fun i => (![f,g] i).1) (fun _ _ => F.ra _) 1
    --> this : (create s fun y => ∑ a, 1 a * ↑(![f, g] a) y) Φ = ∑ a, 1 a • (create s ↑(![f, g] a)) Φ
    simp at this; /-> this : (create s fun y => ↑f y + ↑g y) Φ = (create s ↑f) Φ + (create s ↑g) Φ -/ exact this
  map_smul' c f := LinearMap.ext fun Φ => by
    --> ⊢ (create s ↑(c • f)) Φ = ((RingHom.id ℝ) c • create s ↑f) Φ
    have := create_sum s Φ (I := {0}) (F := fun _ : ℕ => f.1) (fun _ _ => F.ra _) fun _ => c
    --> this : (create s fun y => ∑ a ∈ {0}, c * ↑f y) Φ = ∑ a ∈ {0}, c • (create s ↑f) Φ
    simp at this; /-> this : (create s fun y => c * ↑f y) Φ = c • (create s ↑f) Φ -/ exact this
lemma adj (s f) (x y : Fock) : ⟪cr s f x, y⟫_ℝ = ⟪x, an s f y⟫_ℝ := inner_create ..
lemma adj' (s f) (x y : Fock) : ⟪x, cr s f y⟫_ℝ = ⟪an s f x, y⟫_ℝ := by rw [real_inner_comm, adj, real_inner_comm]
lemma aa (s t f g x) : an s f (an t g x) = -an t g (an s f x) := destroy_destroy ..
lemma ac (s t f g x) : an s f (cr t g x) = (if s = t then ip f g else 0) • x - cr t g (an s f x) := destroy_create _ _ _ f.ra g.ra
lemma cc (s t f g) (x y : Fock) : ⟪cr s f x, cr t g y⟫_ℝ = (if s = t then ip f g else 0) * ⟪x,y⟫_ℝ - ⟪an t g x, an s f y⟫_ℝ := by
  rw [adj, ac, inner_sub_right, adj', real_inner_smul_right]
variable (Ψ : Fock)
def gm : Bi F := mkB (fun f g => ∑ s ∈ range 2, ⟪an s f Ψ, an s g Ψ⟫_ℝ) (by simp [real_inner_comm])
  (by simp [inner_add_left, sum_add_distrib]) (by simp [real_inner_smul_left, mul_sum])
lemma gm_def (f g) : gm Ψ f g = ⟪an 0 f Ψ, an 0 g Ψ⟫_ℝ + ⟪an 1 f Ψ, an 1 g Ψ⟫_ℝ := by simp [gm, mkB, sum_range_succ]
lemma gm_comm (f g) : gm Ψ f g = gm Ψ g f := by simp [gm_def, real_inner_comm]
def ex (s : ℕ) (u f : F) : Fock := cr s u (an s f Ψ)
def g2 (s t : ℕ) (u f v g : F) : ℝ := ⟪an t v (an s u Ψ), an t g (an s f Ψ)⟫_ℝ
lemma g2_sw (s t u f v g) : g2 Ψ s t u f v g = g2 Ψ t s v g u f := by simp [g2, aa t s]
lemma g2_ad (s t u f v g) : g2 Ψ s t u f v g = g2 Ψ s t f u g v := real_inner_comm ..
lemma g2_z (s u f g) : g2 Ψ s s u f u g = 0 := by
  have : g2 Ψ s s u f u g = -g2 Ψ s s u f u g := by unfold g2; /-> ⊢ ⟪((an s) u) (((an s) u) Ψ), ((an s) g) (((an s) f) Ψ)⟫_ℝ = -⟪((an s) u) (((an s) u) Ψ), ((an s) g) (((an s) f) Ψ)⟫_ℝ -/ rw [← inner_neg_left, ← aa]
  linarith
lemma exx (s t u f v g) : ⟪ex Ψ s u f, ex Ψ t v g⟫_ℝ = (if s = t then ip u v else 0) * ⟪an s f Ψ, an t g Ψ⟫_ℝ + g2 Ψ s t f u v g := by
  rw [ex, ex, cc, g2, aa s t]; /-> ⊢ … - ⟪((an t) v) (((an s) f) Ψ), -((an t) g) (((an s) u) Ψ)⟫_ℝ = (if s = t then (ip u) v else 0) * ⟪((an s) f) Ψ, ((an t) g) Ψ⟫_ℝ + ⟪((an t) v) (((an s) f) Ψ), ((an t) g) (((an s) u) Ψ)⟫_ℝ -/ simp
def E1 (u f : F) : Fock := ex Ψ 0 u f + ex Ψ 1 u f
def G2 (u f v g : F) : ℝ := ∑ s ∈ range 2, ∑ t ∈ range 2, g2 Ψ s t u f v g
lemma G2_sw (u f v g) : G2 Ψ u f v g = G2 Ψ v g u f := by
  rw [G2, sum_comm]; /-> ⊢ ∑ y ∈ range 2, ∑ x ∈ range 2, g2 Ψ x y u f v g = G2 Ψ v g u f -/ simp only [G2, g2_sw Ψ _ _ u f v g]
lemma G2_ad (u f v g) : G2 Ψ u f v g = G2 Ψ f u g v := by simp only [G2, g2_ad Ψ _ _ u f v g]
lemma EE (u f v g) : ⟪E1 Ψ u f, E1 Ψ v g⟫_ℝ = ip u v * gm Ψ f g + G2 Ψ f u v g := by
  simp [E1, inner_add_left, inner_add_right, exx, G2, sum_range_succ, gm_def]; /-> ⊢ (ip u) v * ⟪((an 0) f) Ψ, ((an 0) g) Ψ⟫_ℝ + g2 Ψ 0 0 f u v g + g2 Ψ 1 0 f u v g + (g2 Ψ 0 1 f u v g + ((ip u) v * ⟪((an 1) f) Ψ, ((an 1) g) Ψ⟫_ℝ + g2 Ψ 1 1 f u v g)) = (ip u) v * (⟪((an 0) f) Ψ, ((an 0) g) Ψ⟫_ℝ + ⟪((an 1) f) Ψ, ((an 1) g) Ψ⟫_ℝ) + (g2 Ψ 0 0 f u v g + g2 Ψ 0 1 f u v g + (g2 Ψ 1 0 f u v g + g2 Ψ 1 1 f u v g)) -/ ring
lemma PE (u f) : ⟪Ψ, E1 Ψ u f⟫_ℝ = gm Ψ u f := by simp [E1, ex, inner_add_right, adj', gm_def]
def nx (u f : F) : ℝ := ⟪ex Ψ 0 u f, ex Ψ 0 u f⟫_ℝ + ⟪ex Ψ 1 u f, ex Ψ 1 u f⟫_ℝ
def cost (h : ℝ) (u f : F) : ℝ := (1-h) * (ip u u * gm Ψ f f) + h * (ip f f * (2 * ip u u - gm Ψ u u))
lemma nn (x : Fock) : 0 ≤ ⟪x,x⟫_ℝ := real_inner_self_nonneg
lemma an_le (s f) (x : Fock) : ⟪an s f x, an s f x⟫_ℝ ≤ ip f f * ⟪x,x⟫_ℝ := by
  have := nn (cr s f x); rw [cc, if_pos rfl] at this; /-> this : 0 ≤ (ip f) f * ⟪x, x⟫_ℝ - ⟪((an s) f) x, ((an s) f) x⟫_ℝ -/ linarith
/-- The bound through holes. -/
def cost' (h : ℝ) (u f : F) : ℝ := cost Ψ h u f + h * (2 * ip u f * gm Ψ u f - 2 * ip u f ^ 2)
lemma nx_le (n : ⟪Ψ,Ψ⟫_ℝ = 1) {h : ℝ} (h0 : 0 ≤ h) (h1 : h ≤ 1) (u f) : nx Ψ u f ≤ cost' Ψ h u f := by
  have a (s) : ⟪ex Ψ s u f, ex Ψ s u f⟫_ℝ ≤ ip u u * ⟪an s f Ψ, an s f Ψ⟫_ℝ := by
    rw [ex, cc, if_pos rfl]; /-> ⊢ … - ⟪((an s) u) (((an s) f) Ψ), ((an s) u) (((an s) f) Ψ)⟫_ℝ ≤ (ip u) u * ⟪((an s) f) Ψ, ((an s) f) Ψ⟫_ℝ -/ linarith [nn (an s u (an s f Ψ))]
  have b (s) : ⟪ex Ψ s u f, ex Ψ s u f⟫_ℝ ≤ ip f f * (ip u u - ⟪an s u Ψ, an s u Ψ⟫_ℝ) + 2 * ip u f * ⟪an s u Ψ, an s f Ψ⟫_ℝ - ip u f ^ 2 := by
    have := an_le s f (cr s u Ψ)
    --> this : ⟪((an s) f) (((cr s) u) Ψ), ((an s) f) (((cr s) u) Ψ)⟫_ℝ ≤ (ip f) f * ⟪((cr s) u) Ψ, ((cr s) u) Ψ⟫_ℝ
    rw [cc, ac, real_inner_sub_sub_self] at this
    --> this : ⟪(if s = s then (ip f) u else 0) • Ψ, (if s = s then (ip f) u else 0) • Ψ⟫_ℝ - 2 * ⟪(if s = s then (ip f) u else 0) • Ψ, ((cr s) u) (((an s) f) Ψ)⟫_ℝ + ⟪((cr s) u) (((an s) f) Ψ), ((cr s) u) (((an s) f) Ψ)⟫_ℝ ≤ (ip f) f * ((if s = s then (ip u) u else 0) * ⟪Ψ, Ψ⟫_ℝ - ⟪((an s) u) Ψ, ((an s) u) Ψ⟫_ℝ)
    simp only [if_true, real_inner_smul_left, real_inner_smul_right, n, adj' s u Ψ, ip_comm f u] at this
    --> this : (ip u) f * ((ip u) f * 1) - 2 * ((ip u) f * ⟪((an s) u) Ψ, ((an s) f) Ψ⟫_ℝ) + … ≤ (ip f) f * ((ip u) u * 1 - ⟪((an s) u) Ψ, ((an s) u) Ψ⟫_ℝ)
    unfold ex; /-> ⊢ ⟪((cr s) u) (((an s) f) Ψ), ((cr s) u) (((an s) f) Ψ)⟫_ℝ ≤ … -/ linarith
  have := mul_le_mul_of_nonneg_left (add_le_add (a 0) (a 1)) (sub_nonneg.2 h1)
  --> this : (1 - h) * (⟪ex Ψ 0 u f, ex Ψ 0 u f⟫_ℝ + ⟪ex Ψ 1 u f, ex Ψ 1 u f⟫_ℝ) ≤ (1 - h) * ((ip u) u * ⟪((an 0) f) Ψ, ((an 0) f) Ψ⟫_ℝ + (ip u) u * ⟪((an 1) f) Ψ, ((an 1) f) Ψ⟫_ℝ)
  have := mul_le_mul_of_nonneg_left (add_le_add (b 0) (b 1)) h0
  --> this : h * … ≤ h * ((ip f) f * ((ip u) u - ⟪((an 0) u) Ψ, ((an 0) u) Ψ⟫_ℝ) + 2 * (ip u) f * ⟪((an 0) u) Ψ, ((an 0) f) Ψ⟫_ℝ - (ip u) f ^ 2 + ((ip f) f * ((ip u) u - ⟪((an 1) u) Ψ, ((an 1) u) Ψ⟫_ℝ) + 2 * (ip u) f * ⟪((an 1) u) Ψ, ((an 1) f) Ψ⟫_ℝ - (ip u) f ^ 2))
  simp only [nx, cost', cost, gm_def]; /-> ⊢ ⟪ex Ψ 0 u f, ex Ψ 0 u f⟫_ℝ + ⟪ex Ψ 1 u f, ex Ψ 1 u f⟫_ℝ ≤ (1 - h) * ((ip u) u * (⟪((an 0) f) Ψ, ((an 0) f) Ψ⟫_ℝ + ⟪((an 1) f) Ψ, ((an 1) f) Ψ⟫_ℝ)) + h * ((ip f) f * (2 * (ip u) u - (⟪((an 0) u) Ψ, ((an 0) u) Ψ⟫_ℝ + ⟪((an 1) u) Ψ, ((an 1) u) Ψ⟫_ℝ))) + h * (2 * (ip u) f * (⟪((an 0) u) Ψ, ((an 0) f) Ψ⟫_ℝ + ⟪((an 1) u) Ψ, ((an 1) f) Ψ⟫_ℝ) - 2 * (ip u) f ^ 2) -/ linarith
lemma amgm (x y : Fock) {s : ℝ} (h : 0 < s) : 2 * ⟪x,y⟫_ℝ ≤ s * ⟪x,x⟫_ℝ + s⁻¹ * ⟪y,y⟫_ℝ := by
  have := nn (s • x - y)
  --> this : 0 ≤ ⟪s • x - y, s • x - y⟫_ℝ
  simp only [real_inner_sub_sub_self, real_inner_smul_left, real_inner_smul_right] at this
  --> this : 0 ≤ s * (s * ⟪x, x⟫_ℝ) - 2 * (s * ⟪x, y⟫_ℝ) + ⟪y, y⟫_ℝ
  field_simp; /-> ⊢ 2 * ⟪x, y⟫_ℝ * s ≤ s ^ 2 * ⟪x, x⟫_ℝ + ⟪y, y⟫_ℝ -/ linarith
lemma G2_a1 (u u' f v g) : G2 Ψ (u+u') f v g = G2 Ψ u f v g + G2 Ψ u' f v g := by simp [G2, g2, inner_add_left, sum_add_distrib]
lemma G2_s1 (c : ℝ) (u f v g) : G2 Ψ (c • u) f v g = c * G2 Ψ u f v g := by simp [G2, g2, real_inner_smul_left, mul_sum]
variable (K : ℕ)
def S2 (f : ℕ → ℕ → ℝ) : ℝ := ∑ k ∈ range K, ∑ l ∈ range K, f k l
lemma S2_sw (f : ℕ → ℕ → ℝ) : S2 K f = S2 K fun k l => f l k := sum_comm
def GG (u f v g : ℕ → F) : ℝ := S2 K fun k l => G2 Ψ (u k) (f k) (v l) (g l)
lemma GG_sw (u f v g) : GG Ψ K u f v g = GG Ψ K v g u f := by rw [GG, S2_sw, GG]; congr; ext; /-> ⊢ G2 Ψ (u x✝) (f x✝) (v x✝¹) (g x✝¹) = G2 Ψ (v x✝¹) (g x✝¹) (u x✝) (f x✝) -/ apply G2_sw
lemma GG_ad (u f v g) : GG Ψ K u f v g = GG Ψ K f u g v := by rw [GG, GG]; congr; ext; /-> ⊢ G2 Ψ (u x✝¹) (f x✝¹) (v x✝) (g x✝) = G2 Ψ (f x✝¹) (u x✝¹) (g x✝) (v x✝) -/ apply G2_ad
lemma GG_a1 (u u' f v g) : GG Ψ K (u+u') f v g = GG Ψ K u f v g + GG Ψ K u' f v g := by simp [GG, S2, G2_a1, sum_add_distrib]
lemma GG_a2 (u u' f v g) : GG Ψ K f (u+u') v g = GG Ψ K f u v g + GG Ψ K f u' v g := by simp only [GG_ad Ψ K f, GG_a1]
lemma GG_a3 (u u' f v g) : GG Ψ K v g (u+u') f = GG Ψ K v g u f + GG Ψ K v g u' f := by simp only [GG_sw Ψ K v g, GG_a1]
lemma GG_a4 (u u' f v g) : GG Ψ K v g f (u+u') = GG Ψ K v g f u + GG Ψ K v g f u' := by simp only [GG_sw Ψ K v g, GG_a2]
lemma GG_s2 (c : ℝ) (u f v g) : GG Ψ K f (c • u) v g = c * GG Ψ K f u v g := by
  simp only [GG_ad Ψ K f]; /-> ⊢ GG Ψ K (c • u) f g v = c * GG Ψ K u f g v -/ simp [GG, S2, G2_s1, mul_sum]
def ES (u f : ℕ → F) : Fock := ∑ k ∈ range K, E1 Ψ (u k) (f k)
def TT (u v f g : ℕ → F) : ℝ := S2 K fun k l => ip (u k) (v l) * gm Ψ (f k) (g l)
lemma TT_sw (u v f g) : TT Ψ K u v f g = TT Ψ K v u g f := by rw [TT, S2_sw, TT]; congr; ext; /-> ⊢ (ip (u x✝)) (v x✝¹) * ((gm Ψ) (f x✝)) (g x✝¹) = (ip (v x✝¹)) (u x✝) * ((gm Ψ) (g x✝¹)) (f x✝) -/ rw [ip_comm, gm_comm]
lemma ESS' (u f v g) : ⟪ES Ψ K u f, ES Ψ K v g⟫_ℝ = S2 K fun k l => ⟪E1 Ψ (u k) (f k), E1 Ψ (v l) (g l)⟫_ℝ := by
  rw [ES, sum_inner]; /-> ⊢ ∑ i ∈ range K, ⟪E1 Ψ (u i) (f i), ES Ψ K v g⟫_ℝ = S2 K fun k l => ⟪E1 Ψ (u k) (f k), E1 Ψ (v l) (g l)⟫_ℝ -/ simp only [ES, inner_sum, S2]
lemma ESS (u f v g) : ⟪ES Ψ K u f, ES Ψ K v g⟫_ℝ = TT Ψ K u v f g + GG Ψ K f u v g := by
  simp only [ESS', EE, TT, GG, S2, sum_add_distrib]
lemma gram (u f : ℕ → F) (M : ℕ → ℕ → ℝ) (hM : ∀ k < K, ∀ l < K, 0 ≤ M k l) (sy : ∀ k l, M k l = M l k) {s : ℕ → ℝ} (hs : ∀ k, 0 < s k) :
    (S2 K fun k l => M k l * ⟪E1 Ψ (u k) (f k), E1 Ψ (u l) (f l)⟫_ℝ) ≤ ∑ k ∈ range K, (∑ l ∈ range K, 2 * M k l * s l / s k) * nx Ψ (u k) (f k) := by
  have e (u f) : ⟪E1 Ψ u f, E1 Ψ u f⟫_ℝ ≤ 2 * nx Ψ u f := by
    have := nn (ex Ψ 0 u f - ex Ψ 1 u f); rw [real_inner_sub_sub_self] at this
    --> this : 0 ≤ ⟪ex Ψ 0 u f, ex Ψ 0 u f⟫_ℝ - 2 * ⟪ex Ψ 0 u f, ex Ψ 1 u f⟫_ℝ + ⟪ex Ψ 1 u f, ex Ψ 1 u f⟫_ℝ
    rw [E1, real_inner_add_add_self, nx]; /-> ⊢ ⟪ex Ψ 0 u f, ex Ψ 0 u f⟫_ℝ + 2 * ⟪ex Ψ 0 u f, ex Ψ 1 u f⟫_ℝ + ⟪ex Ψ 1 u f, ex Ψ 1 u f⟫_ℝ ≤ 2 * (⟪ex Ψ 0 u f, ex Ψ 0 u f⟫_ℝ + ⟪ex Ψ 1 u f, ex Ψ 1 u f⟫_ℝ) -/ linarith
  simp only [sum_mul]
  --> ⊢ … ≤ ∑ x ∈ range K, ∑ i ∈ range K, 2 * M x i * s i / s x * nx Ψ (u x) (f x)
  refine le_of_mul_le_mul_left (a := 2) ?_ two_pos
  --> ⊢ (2 * S2 K …) ≤ 2 * …
  conv_rhs => rw [two_mul]; arg 2; rw [sum_comm]
  --> ⊢ … ≤ … + ∑ y ∈ range K, ∑ x ∈ range K, 2 * M x y * s y / s x * nx Ψ (u x) (f x)
  simp only [S2, mul_sum, ← sum_add_distrib]
  --> ⊢ ∑ x ∈ range K, ∑ i ∈ range K, 2 * (M x i * ⟪E1 Ψ (u x) (f x), E1 Ψ (u i) (f i)⟫_ℝ) ≤ ∑ x ∈ range K, ∑ x_1 ∈ range K, (2 * M x x_1 * s x_1 / s x * nx Ψ (u x) (f x) + 2 * M x_1 x * s x / s x_1 * nx Ψ (u x_1) (f x_1))
  refine sum_le_sum fun k hk => sum_le_sum fun l hl => ?_
  --> k : ℕ;  hk : k ∈ range K;  l : ℕ;  hl : l ∈ range K
  --> ⊢ 2 * (M k l * ⟪E1 Ψ (u k) (f k), E1 Ψ (u l) (f l)⟫_ℝ) ≤ 2 * M k l * s l / s k * nx Ψ (u k) (f k) + 2 * M l k * s k / s l * nx Ψ (u l) (f l)
  have := amgm (E1 Ψ (u k) (f k)) (E1 Ψ (u l) (f l)) (div_pos (hs l) (hs k))
  --> this : 2 * ⟪E1 Ψ (u k) (f k), E1 Ψ (u l) (f l)⟫_ℝ ≤ s l / s k * ⟪E1 Ψ (u k) (f k), E1 Ψ (u k) (f k)⟫_ℝ + (s l / s k)⁻¹ * ⟪E1 Ψ (u l) (f l), E1 Ψ (u l) (f l)⟫_ℝ
  have a := hs l; have b := hs k
  --> a : 0 < s l;  b : 0 < s k
  grw [e, e, inv_div] at this
  --> this : … ≤ s l / s k * (2 * nx Ψ (u k) (f k)) + s k / s l * (2 * nx Ψ (u l) (f l))
  rw [sy l k]; /-> ⊢ … ≤ … + 2 * M k l * s k / s l * nx Ψ (u l) (f l) -/ linear_combination mul_le_mul_of_nonneg_left this (hM k (mem_range.1 hk) l (mem_range.1 hl))
lemma dg (u f : ℕ → ℝ) : (S2 K fun k l => (if k = l then u k else 0) * f l) = ∑ k ∈ range K, u k * f k :=
  sum_congr rfl fun k hk => by simp [mem_range.1 hk]
def Mo (e : ℕ → ℝ) (k l : ℕ) : ℝ := 2 * ∑ j ∈ range K, e j - e k - e l
def PB (u z x : ℕ → F) (e : ℕ → ℝ) : ℝ :=
  (S2 K fun k l => Mo K e k l * (ip (z k) (z l) * gm Ψ (u k) (u l) - ip (u k) (u l) * gm Ψ (z k) (z l))) + 2 * TT Ψ K z u u x +
  ∑ k ∈ range K, (e k * (ip (z k) (z k) * gm Ψ (u k) (u k) - ip (u k) (u k) * gm Ψ (z k) (z k)) - 2 * (ip (z k) (u k) * gm Ψ (u k) (x k)))
def CB (u f : ℕ → F) (d h : ℕ → ℝ) : ℝ := ∑ k ∈ range K, d k * cost' Ψ (h k) (u k) (f k)
variable (n : ⟪Ψ,Ψ⟫_ℝ = 1)
include n
lemma CB_le (u f : ℕ → F) {d h : ℕ → ℝ} (hd : ∀ k < K, 0 ≤ d k) (hh : ∀ k, 0 ≤ h k ∧ h k ≤ 1) :
    ∑ k ∈ range K, d k * nx Ψ (u k) (f k) ≤ CB Ψ K u f d h :=
  sum_le_sum fun k hk => mul_le_mul_of_nonneg_left (nx_le Ψ n (hh k).1 (hh k).2 _ _) (hd k (mem_range.1 hk))
def PT (u z x : ℕ → F) (e s h h' : ℕ → ℝ) : ℝ := PB Ψ K u z x e + CB Ψ K u x (fun k => 1 / e k) h +
  CB Ψ K u z (fun k => (∑ l ∈ range K, 2 * Mo K e k l * s l / s k) + e k) h'
lemma pair (u z x : ℕ → F) {e s h h' : ℕ → ℝ} (he : ∀ k, 0 < e k) (hs : ∀ k, 0 < s k) (hh : ∀ k, 0 ≤ h k ∧ h k ≤ 1) (hh' : ∀ k, 0 ≤ h' k ∧ h' k ≤ 1) :
    0 ≤ 2 * GG Ψ K u z u x + PT Ψ K u z x e s h h' := by
  have m (k) (hk : k < K) (l) (hl : l < K) : 0 ≤ Mo K e k l := by
    have t (k) (hk : k < K) := single_le_sum (fun j _ => (he j).le) (mem_range.2 hk)
    --> t : ∀ k < K, e k ≤ ∑ x ∈ range K, e x
    unfold Mo; /-> ⊢ 0 ≤ 2 * ∑ j ∈ range K, e j - e k - e l -/ linarith [t k hk, t l hl]
  have g := gram Ψ K u z (Mo K e) m (fun k l => by unfold Mo; ring) hs
  --> g : (S2 K fun k l => Mo K e k l * ⟪E1 Ψ (u k) (z k), E1 Ψ (u l) (z l)⟫_ℝ) ≤ ∑ k ∈ range K, (∑ l ∈ range K, 2 * Mo K e k l * s l / s k) * nx Ψ (u k) (z k)
  have c1 := CB_le Ψ K n u x (fun k _ => (one_div_pos.2 (he k)).le) hh
  --> c1 : ∑ k ∈ range K, 1 / e k * nx Ψ (u k) (x k) ≤ CB Ψ K u x (fun k => 1 / e k) h
  have c2 := CB_le Ψ K n u z (d := fun k => (∑ l ∈ range K, 2 * Mo K e k l * s l / s k) + e k) (fun k hk => add_nonneg (sum_nonneg fun l hl => by
    --> k : ℕ;  hk : k < K;  l : ℕ;  hl : l ∈ range K  ⊢ 0 ≤ 2 * Mo K e k l * s l / s k
    have := m k hk l (mem_range.1 hl); have := hs k; have := hs l; positivity) (he k).le) hh'
  --> c2 : ∑ k ∈ range K, (∑ l ∈ range K, 2 * Mo K e k l * s l / s k + e k) * nx Ψ (u k) (z k) ≤ CB Ψ K u z (fun k => ∑ l ∈ range K, 2 * Mo K e k l * s l / s k + e k) h'
  obtain ⟨Z, hZ⟩ : ∃ Z, Z = ES Ψ K z u := ⟨_, rfl⟩
  have a (k) : 0 ≤ e k * (2 * ⟪Z,Z⟫_ℝ - 2 * ⟪E1 Ψ (z k) (u k), Z⟫_ℝ) + e k * nx Ψ (u k) (z k) + 1 / e k * nx Ψ (u k) (x k) + 2 * ⟪Z, E1 Ψ (u k) (x k)⟫_ℝ +
      (e k * (ip (z k) (z k) * gm Ψ (u k) (u k) - ip (u k) (u k) * gm Ψ (z k) (z k)) - 2 * (ip (z k) (u k) * gm Ψ (u k) (x k))) := by
    have t (s) := amgm (ex Ψ s (z k) (u k) - Z) (ex Ψ s (u k) (x k)) (he k)
    --> t : ∀ (s : ℕ), 2 * ⟪ex Ψ s (z k) (u k) - Z, ex Ψ s (u k) (x k)⟫_ℝ ≤ e k * ⟪ex Ψ s (z k) (u k) - Z, ex Ψ s (z k) (u k) - Z⟫_ℝ + (e k)⁻¹ * ⟪ex Ψ s (u k) (x k), ex Ψ s (u k) (x k)⟫_ℝ
    simp only [real_inner_sub_sub_self] at t
    --> t : ∀ (s : ℕ), … ≤ e k * (⟪ex Ψ s (z k) (u k), ex Ψ s (z k) (u k)⟫_ℝ - 2 * ⟪ex Ψ s (z k) (u k), Z⟫_ℝ + ⟪Z, Z⟫_ℝ) + …
    simp only [inner_sub_left, exx, g2_z, if_true, g2_sw Ψ _ _ (u k) (z k) (z k)] at t
    --> t : ∀ (s : ℕ), 2 * ((ip (z k)) (u k) * ⟪((an s) (u k)) Ψ, ((an s) (x k)) Ψ⟫_ℝ + 0 - ⟪Z, ex Ψ s (u k) (x k)⟫_ℝ) ≤ e k * ((ip (z k)) (z k) * ⟪((an s) (u k)) Ψ, ((an s) (u k)) Ψ⟫_ℝ + g2 Ψ s s (z k) (u k) (u k) (z k) - 2 * ⟪ex Ψ s (z k) (u k), Z⟫_ℝ + ⟪Z, Z⟫_ℝ) + (e k)⁻¹ * ((ip (u k)) (u k) * ⟪((an s) (x k)) Ψ, ((an s) (x k)) Ψ⟫_ℝ + g2 Ψ s s (x k) (u k) (u k) (x k))
    simp only [E1, inner_add_left, inner_add_right, nx, exx, gm_def, if_true]
    linear_combination t 0 + t 1
  have b := sum_nonneg (s := range K) fun k _ => a k
  --> b : 0 ≤ ∑ i ∈ range K, (e i * (2 * ⟪Z, Z⟫_ℝ - 2 * ⟪E1 Ψ (z i) (u i), Z⟫_ℝ) + e i * nx Ψ (u i) (z i) + 1 / e i * nx Ψ (u i) (x i) + 2 * ⟪Z, E1 Ψ (u i) (x i)⟫_ℝ + (e i * ((ip (z i)) (z i) * ((gm Ψ) (u i)) (u i) - (ip (u i)) (u i) * ((gm Ψ) (z i)) (z i)) - 2 * ((ip (z i)) (u i) * ((gm Ψ) (u i)) (x i))))
  simp only [sum_add_distrib, ← mul_sum, ← inner_sum] at b
  --> b : 0 ≤ ∑ x ∈ range K, e x * (2 * ⟪Z, Z⟫_ℝ - 2 * ⟪E1 Ψ (z x) (u x), Z⟫_ℝ) + ∑ x ∈ range K, e x * nx Ψ (u x) (z x) + ∑ x_1 ∈ range K, 1 / e x_1 * nx Ψ (u x_1) (x x_1) + 2 * ⟪Z, ∑ i ∈ range K, E1 Ψ (u i) (x i)⟫_ℝ + ∑ x_1 ∈ range K, (e x_1 * ((ip (z x_1)) (z x_1) * ((gm Ψ) (u x_1)) (u x_1) - (ip (u x_1)) (u x_1) * ((gm Ψ) (z x_1)) (z x_1)) - 2 * ((ip (z x_1)) (u x_1) * ((gm Ψ) (u x_1)) (x x_1)))
  have q := ESS Ψ K z u u x
  --> q : ⟪ES Ψ K z u, ES Ψ K u x⟫_ℝ = TT Ψ K z u u x + GG Ψ K u z u x
  rw [← hZ, ES] at q
  --> q : ⟪Z, ∑ k ∈ range K, E1 Ψ (u k) (x k)⟫_ℝ = TT Ψ K z u u x + GG Ψ K u z u x
  have r : ∑ k ∈ range K, e k * (2 * ⟪Z,Z⟫_ℝ - 2 * ⟪E1 Ψ (z k) (u k), Z⟫_ℝ) = S2 K fun k l => Mo K e k l * ⟪E1 Ψ (z k) (u k), E1 Ψ (z l) (u l)⟫_ℝ := by
    rw [ES] at hZ
    --> hZ : Z = ∑ k ∈ range K, E1 Ψ (z k) (u k)
    simp only [S2, Mo, sub_mul, sum_sub_distrib]
    --> ⊢ … = ∑ x ∈ range K, ∑ x_1 ∈ range K, (2 * ∑ j ∈ range K, e j) * ⟪E1 Ψ (z x) (u x), E1 Ψ (z x_1) (u x_1)⟫_ℝ - ∑ x ∈ range K, ∑ x_1 ∈ range K, e x * ⟪E1 Ψ (z x) (u x), E1 Ψ (z x_1) (u x_1)⟫_ℝ - ∑ x ∈ range K, ∑ x_1 ∈ range K, e x_1 * ⟪E1 Ψ (z x) (u x), E1 Ψ (z x_1) (u x_1)⟫_ℝ
    conv_rhs => arg 2; rw [sum_comm]
    --> ⊢ … = … - ∑ y ∈ range K, ∑ x ∈ range K, e y * ⟪E1 Ψ (z x) (u x), E1 Ψ (z y) (u y)⟫_ℝ
    simp only [← mul_sum, ← inner_sum, ← sum_inner, ← hZ, mul_sub, sum_sub_distrib, ← sum_mul, real_inner_comm Z, mul_left_comm (e _) 2]; /-> ⊢ 2 * ((∑ i ∈ range K, e i) * ⟪Z, Z⟫_ℝ) - 2 * ∑ i ∈ range K, e i * ⟪Z, E1 Ψ (z i) (u i)⟫_ℝ = (2 * ∑ i ∈ range K, e i) * ⟪Z, Z⟫_ℝ - ∑ x ∈ range K, e x * ⟪Z, E1 Ψ (z x) (u x)⟫_ℝ - ∑ x ∈ range K, e x * ⟪Z, E1 Ψ (z x) (u x)⟫_ℝ -/ ring
  have r2 : (S2 K fun k l => Mo K e k l * ⟪E1 Ψ (z k) (u k), E1 Ψ (z l) (u l)⟫_ℝ) = (S2 K fun k l => Mo K e k l * ⟪E1 Ψ (u k) (z k), E1 Ψ (u l) (z l)⟫_ℝ) +
      S2 K fun k l => Mo K e k l * (ip (z k) (z l) * gm Ψ (u k) (u l) - ip (u k) (u l) * gm Ψ (z k) (z l)) := by
    simp only [S2, ← sum_add_distrib, EE]; congr! 2; rw [G2_ad]; /-> a✝¹ : x✝¹ ∈ range K;  a✝ : x✝ ∈ range K  ⊢ Mo K e x✝¹ x✝ * ((ip (z x✝¹)) (z x✝) * ((gm Ψ) (u x✝¹)) (u x✝) + G2 Ψ (z x✝¹) (u x✝¹) (u x✝) (z x✝)) = Mo K e x✝¹ x✝ * ((ip (u x✝¹)) (u x✝) * ((gm Ψ) (z x✝¹)) (z x✝) + G2 Ψ (z x✝¹) (u x✝¹) (u x✝) (z x✝)) + Mo K e x✝¹ x✝ * ((ip (z x✝¹)) (z x✝) * ((gm Ψ) (u x✝¹)) (u x✝) - (ip (u x✝¹)) (u x✝) * ((gm Ψ) (z x✝¹)) (z x✝)) -/ ring
  simp only [add_mul, sum_add_distrib] at c2
  --> c2 : ∑ x ∈ range K, (∑ l ∈ range K, 2 * Mo K e x l * s l / s x) * nx Ψ (u x) (z x) + ∑ x ∈ range K, e x * nx Ψ (u x) (z x) ≤ …
  unfold PT PB; linarith
def WB (V : ℕ → ℕ → F) (θ c α : ℝ) (e h : ℕ → ℕ → ℝ) : ℝ :=
  2 * c * (∑ k ∈ range K, gm Ψ (V 0 k) (V 0 k) - θ * ∑ k ∈ range K, gm Ψ (V 2 k) (V 2 k)) - c^2
  - TT Ψ K (V 0) (V 0) (V 0) (V 0) + θ * (2 * TT Ψ K (V 0) (V 2) (V 0) (V 2) - TT Ψ K (V 2) (V 2) (V 2) (V 2))
  + 2 * α * (TT Ψ K (V 0) (V 2) (V 0) (V 1) - TT Ψ K (V 0) (V 1) (V 0) (V 2) - θ * (TT Ψ K (V 2) (V 2) (V 1) (V 2) - TT Ψ K (V 1) (V 2) (V 2) (V 2)))
  + α^2 * (2 * TT Ψ K (V 2) (V 1) (V 1) (V 2) - TT Ψ K (V 2) (V 2) (V 1) (V 1)) + (α^2 + 2*θ) * TT Ψ K (V 1) (V 1) (V 2) (V 2)
  - 2 * (α^2+θ) * CB Ψ K (V 1) (V 2) (fun k => ∑ l ∈ range K, 2 * e 2 l / e 2 k) (h 2)
  - α^2 * (PT Ψ K (V 1) (V 5) (V 3) (e 0) (e 2) (h 0) (h 2) + PT Ψ K (V 1) (V 6) (V 4) (e 1) (e 2) (h 1) (h 2))
lemma window (V : ℕ → ℕ → F) {θ κ : ℝ} (c α : ℝ) {e h : ℕ → ℕ → ℝ} (he : ∀ i k, 0 < e i k) (hh : ∀ i k, 0 ≤ h i k ∧ h i k ≤ 1)
    (hθ : θ = 0 ∨ θ = 1 ∧ V 0 = V 1 + V 2) (h2 : V 2 = V 3 + V 4) (h5 : V 5 = V 2 + κ • V 4) (h6 : V 6 = V 2 + (-κ) • V 3) :
    WB Ψ K V θ c α e h ≤ GG Ψ K (V 0) (V 0) (V 0) (V 0) := by
  have p := add_nonneg (pair Ψ K n (V 1) (V 5) (V 3) (he 0) (he 2) (hh 0) (hh 2)) (pair Ψ K n (V 1) (V 6) (V 4) (he 1) (he 2) (hh 1) (hh 2))
  --> p : 0 ≤ 2 * GG Ψ K (V 1) (V 5) (V 1) (V 3) + PT Ψ K (V 1) (V 5) (V 3) (e 0) (e 2) (h 0) (h 2) + (2 * GG Ψ K (V 1) (V 6) (V 1) (V 4) + PT Ψ K (V 1) (V 6) (V 4) (e 1) (e 2) (h 1) (h 2))
  have q : GG Ψ K (V 1) (V 5) (V 1) (V 3) + GG Ψ K (V 1) (V 6) (V 1) (V 4) = GG Ψ K (V 1) (V 2) (V 1) (V 2) := by
    simp only [h5, h6, h2, GG_a2, GG_a4, GG_s2, GG_sw Ψ K (V 1) (V 4) (V 1) (V 3)]; /-> ⊢ GG Ψ K (V 1) (V 3) (V 1) (V 3) + GG Ψ K (V 1) (V 3) (V 1) (V 4) + κ * GG Ψ K (V 1) (V 3) (V 1) (V 4) + (GG Ψ K (V 1) (V 3) (V 1) (V 4) + GG Ψ K (V 1) (V 4) (V 1) (V 4) + -κ * GG Ψ K (V 1) (V 3) (V 1) (V 4)) = GG Ψ K (V 1) (V 3) (V 1) (V 3) + GG Ψ K (V 1) (V 3) (V 1) (V 4) + (GG Ψ K (V 1) (V 3) (V 1) (V 4) + GG Ψ K (V 1) (V 4) (V 1) (V 4)) -/ ring
  have g := gram Ψ K (V 1) (V 2) (fun _ _ => 1) (by simp) (by simp) (he 2)
  --> g : (S2 K fun k l => 1 * ⟪E1 Ψ (V 1 k) (V 2 k), E1 Ψ (V 1 l) (V 2 l)⟫_ℝ) ≤ ∑ k ∈ range K, (∑ l ∈ range K, 2 * 1 * e 2 l / e 2 k) * nx Ψ (V 1 k) (V 2 k)
  simp only [one_mul, mul_one, ← ESS', ESS] at g
  --> g : TT Ψ K (V 1) (V 1) (V 2) (V 2) + GG Ψ K (V 2) (V 1) (V 1) (V 2) ≤ ∑ x ∈ range K, (∑ x_1 ∈ range K, 2 * e 2 x_1 / e 2 x) * nx Ψ (V 1 x) (V 2 x)
  replace g := g.trans (CB_le Ψ K n _ _ (fun k _ => sum_nonneg fun l _ => by have := he 2 k; have := he 2 l; positivity) (hh 2))
  --> g : … ≤ CB Ψ K (V 1) (V 2) (fun x => ∑ x_1 ∈ range K, 2 * e 2 x_1 / e 2 x) (h 2)
  unfold WB
  generalize V 0 = w, V 1 = u, V 2 = f at *
  --> w u f : ℕ → F;  hθ : θ = 0 ∨ θ = 1 ∧ w = u + f;  h2 : f = V 3 + V 4;  h5 : V 5 = f + κ • V 4
  --> h6 : V 6 = f + -κ • V 3
  --> p : 0 ≤ 2 * GG Ψ K u (V 5) u (V 3) + PT Ψ K u (V 5) (V 3) (e 0) (e 2) (h 0) (h 2) + (2 * GG Ψ K u (V 6) u (V 4) + PT Ψ K u (V 6) (V 4) (e 1) (e 2) (h 1) (h 2))
  --> q : GG Ψ K u (V 5) u (V 3) + GG Ψ K u (V 6) u (V 4) = GG Ψ K u f u f
  --> g : TT Ψ K u u f f + GG Ψ K f u u f ≤ CB Ψ K u f (fun x => ∑ x_1 ∈ range K, 2 * e 2 x_1 / e 2 x) (h 2)
  --> ⊢ (long)
  have m := nn (ES Ψ K w w - θ • ES Ψ K f f - α • (ES Ψ K f u - ES Ψ K u f) - c • Ψ)
  --> m : 0 ≤ ⟪ES Ψ K w w - θ • ES Ψ K f f - α • (ES Ψ K f u - ES Ψ K u f) - c • Ψ, ES Ψ K w w - θ • ES Ψ K f f - α • (ES Ψ K f u - ES Ψ K u f) - c • Ψ⟫_ℝ
  --> ⊢ (long)
  have pe (u f) : ⟪Ψ, ES Ψ K u f⟫_ℝ = ∑ k ∈ range K, gm Ψ (u k) (f k) := by simp only [ES, inner_sum, PE]
  simp only [inner_sub_left, inner_sub_right, real_inner_smul_left, real_inner_smul_right, ESS, real_inner_comm Ψ, pe, n, gm_comm Ψ (f _) (u _)] at m
  simp only [TT_sw Ψ K f w, TT_sw Ψ K u w, TT_sw Ψ K f f f u, TT_sw Ψ K f u f f, TT_sw Ψ K u f f u,
    GG_ad Ψ K w w f u, GG_ad Ψ K f f f u, GG_ad Ψ K f u w w, GG_ad Ψ K f u f f, GG_ad Ψ K f u f u, GG_ad Ψ K u f f u] at m
  rcases hθ with rfl | ⟨rfl, hw⟩
  · linear_combination m + α^2 * p + 2 * α^2 * q + 2 * α^2 * g
  --> hw : w = u + f  ⊢ (long)
  have t : 2 * GG Ψ K u w u w ≤ GG Ψ K u u u u + GG Ψ K w w w w := by
    simp only [GG, S2, G2, mul_sum, ← sum_add_distrib]
    --> ⊢ ∑ x ∈ range K, ∑ x_1 ∈ range K, ∑ x_2 ∈ range 2, ∑ i ∈ range 2, 2 * g2 Ψ x_2 i (u x) (w x) (u x_1) (w x_1) ≤ ∑ x ∈ range K, ∑ x_1 ∈ range K, ∑ x_2 ∈ range 2, ∑ x_3 ∈ range 2, (g2 Ψ x_2 x_3 (u x) (u x) (u x_1) (u x_1) + g2 Ψ x_2 x_3 (w x) (w x) (w x_1) (w x_1))
    gcongr; /-> a✝³ : x✝¹ ∈ range K;  a✝² : x✝ ∈ range K;  x : ℕ;  a✝¹ : x ∈ range 2;  i : ℕ;  a✝ : i ∈ range 2  ⊢ 2 * g2 Ψ x i (u x✝¹) (w x✝¹) (u x✝) (w x✝) ≤ g2 Ψ x i (u x✝¹) (u x✝¹) (u x✝) (u x✝) + g2 Ψ x i (w x✝¹) (w x✝¹) (w x✝) (w x✝) -/ simpa only [one_mul, inv_one, g2] using amgm _ _ one_pos
  have r : 2 * GG Ψ K u w u w - GG Ψ K u u u u = GG Ψ K w w w w - GG Ψ K w w f f - GG Ψ K f f w w + GG Ψ K f f f f - 2 * GG Ψ K f u u f := by
    simp only [hw, GG_a1, GG_a2, GG_a3, GG_a4, GG_ad Ψ K f u, GG_ad Ψ K u u f u]; ring
  linear_combination m + α^2 * p + 2 * α^2 * q + 2 * (α^2+1) * g + t - r
end My
end
end

-- Module Baz
section
noncomputable section
namespace My
open QM Finset Numerics Fock Real
open scoped InnerProductSpace
lemma bess {X ι : Type*} [MeasureSpace X] (s : Finset ι) {g u : X → ℝ} {w : ι → X → ℝ} (hg : ∀ x, 0 < g x)
    (i1 : Integrable fun x => g x * u x ^ 2) (i2 : ∀ k, Integrable fun x => w k x * u x) (i3 : ∀ k l, Integrable fun x => w k x * w l x / g x)
    (h : ∀ c : ι → ℝ, ∑ k ∈ s, ∑ l ∈ s, c k * (∫ x, w k x * w l x / g x) * c l ≤ ∑ k ∈ s, c k ^ 2) :
    ∑ k ∈ s, (∫ x, w k x * u x) ^ 2 ≤ ∫ x, g x * u x ^ 2 := by
  obtain ⟨c, hc⟩ : ∃ c : ι → ℝ, ∀ k, ∫ x, w k x * u x = c k := ⟨_, fun _ => rfl⟩
  have : ∫ x, 2 * ∑ k ∈ s, c k * (w k x * u x) ≤ ∫ x, g x * u x ^ 2 + ∑ k ∈ s, ∑ l ∈ s, c k * (w k x * w l x / g x) * c l := by
    refine integral_mono (by fun_prop) (i1.add (integrable_finsetSum _ fun k _ => integrable_finsetSum _ fun l _ => ((i3 k l).const_mul _).mul_const _)) fun x => ?_
    --> x : X
    --> ⊢ 2 * ∑ k ∈ s, c k * (w k x * u x) ≤ g x * u x ^ 2 + ∑ k ∈ s, ∑ l ∈ s, c k * (w k x * w l x / g x) * c l
    have : ∑ k ∈ s, ∑ l ∈ s, c k * (w k x * w l x / g x) * c l = (∑ k ∈ s, c k * w k x)^2 / g x := by
      simp only [sq, sum_mul_sum, sum_div]; congr! 2; /-> x✝¹ : ι;  a✝¹ : x✝¹ ∈ s;  x✝ : ι;  a✝ : x✝ ∈ s  ⊢ c x✝¹ * (w x✝¹ x * w x✝ x / g x) * c x✝ = c x✝¹ * w x✝¹ x * (c x✝ * w x✝ x) / g x -/ ring
    simp only [this, ← mul_assoc, ← sum_mul]; have := hg x; field_simp
    --> this : 0 < g x
    --> ⊢ (2 * ∑ x_1 ∈ s, c x_1 * w x_1 x) * u x * g x ≤ u x ^ 2 * g x ^ 2 + (∑ x_1 ∈ s, c x_1 * w x_1 x) ^ 2
    linarith [sq_nonneg (g x * u x - ∑ k ∈ s, c k * w k x)]
  have j (k l) := ((i3 k l).const_mul (c k)).mul_const (c l)
  --> j : ∀ (k l : ι), Integrable (fun x => c k * (w k x * w l x / g x) * c l) volume
  have j2 (k) := integrable_finsetSum s fun l _ => j k l
  --> j2 : ∀ (k : ι), Integrable (fun a => ∑ i ∈ s, c k * (w k a * w i a / g a) * c i) volume
  rw [integral_add i1 (integrable_finsetSum _ fun k _ => j2 k), integral_finsetSum _ fun k _ => j2 k, integral_const_mul, integral_finsetSum _ fun k _ => (i2 k).const_mul _] at this
  --> this : 2 * ∑ i ∈ s, ∫ (a : X), c i * (w i a * u a) ≤ (∫ (a : X), g a * u a ^ 2) + ∑ i ∈ s, ∫ (a : X), ∑ i_1 ∈ s, c i * (w i a * w i_1 a / g a) * c i_1
  simp only [integral_finsetSum _ fun l _ => j _ l, integral_const_mul, integral_mul_const, hc, ← sq] at this ⊢
  --> this : 2 * ∑ x ∈ s, c x ^ 2 ≤ (∫ (a : X), g a * u a ^ 2) + ∑ x ∈ s, ∑ x_1 ∈ s, (c x * ∫ (a : X), w x a * w x_1 a / g a) * c x_1
  --> ⊢ ∑ x ∈ s, c x ^ 2 ≤ ∫ (x : X), g x * u x ^ 2
  linarith [h c]
lemma kron {K : ℕ} {B : ℕ → ℕ → ℝ} (sy : ∀ k l, B k l = B l k) (h0 : psd K B) (h1 : psd K fun k l => (if k = l then 1 else 0) - B k l) (c : ℕ × ℕ → ℝ) :
    ∑ p ∈ range K ×ˢ range K, ∑ q ∈ range K ×ˢ range K, c p * (B p.1 q.1 * B p.2 q.2) * c q ≤ ∑ p ∈ range K ×ˢ range K, c p ^ 2 := by
  have le (x : ℕ → ℝ) := quad_le h1 x
  --> le : ∀ (x : ℕ → ℝ), quad K B x ≤ quad K (fun i j => if i = j then 1 else 0) x
  simp only [quad_diagonal, one_mul] at le
  --> le : ∀ (x : ℕ → ℝ), quad K B x ≤ ∑ x_1 ∈ range K, x x_1 ^ 2
  have a := psd_trace (psd_conj h0 K fun i j => c (i,j)) h1 (fun i _ j _ => by simp only [sy i j, eq_comm])
  --> a : 0 ≤ ∑ i ∈ range K, ∑ j ∈ range K, (∑ i_1 ∈ range K, ∑ j_1 ∈ range K, c (i, i_1) * B i_1 j_1 * c (j, j_1)) * ((if i = j then 1 else 0) - B i j)
  have b := sum_le_sum (s := range K) fun i _ => le fun j => c (i,j)
  --> b : (∑ i ∈ range K, quad K B fun j => c (i, j)) ≤ ∑ i ∈ range K, ∑ x ∈ range K, c (i, x) ^ 2
  simp only [mul_sub, sum_sub_distrib, sub_nonneg] at a
  --> a : ∑ x ∈ range K, ∑ x_1 ∈ range K, (∑ i ∈ range K, ∑ j ∈ range K, c (x, i) * B i j * c (x_1, j)) * B x x_1 ≤ ∑ x ∈ range K, ∑ x_1 ∈ range K, (∑ i ∈ range K, ∑ j ∈ range K, c (x, i) * B i j * c (x_1, j)) * if x = x_1 then 1 else 0
  simp only [sum_product]
  --> ⊢ ∑ x ∈ range K, ∑ x_1 ∈ range K, ∑ x_2 ∈ range K, ∑ x_3 ∈ range K, c (x, x_1) * (B x x_2 * B x_1 x_3) * c (x_2, x_3) ≤ ∑ x ∈ range K, ∑ y ∈ range K, c (x, y) ^ 2
  refine le_trans (le_of_eq ?_) (a.trans (le_trans (le_of_eq ?_) b))
  --> ⊢ … = ∑ x ∈ range K, ∑ x_1 ∈ range K, (∑ i ∈ range K, ∑ j ∈ range K, c (x, i) * B i j * c (x_1, j)) * B x x_1
  · refine sum_congr rfl fun i _ => ?_
    --> i : ℕ;  x✝ : i ∈ range K
    --> ⊢ ∑ x ∈ range K, ∑ x_1 ∈ range K, ∑ x_2 ∈ range K, c (i, x) * (B i x_1 * B x x_2) * c (x_1, x_2) = ∑ x ∈ range K, (∑ i_1 ∈ range K, ∑ j ∈ range K, c (i, i_1) * B i_1 j * c (x, j)) * B i x
    rw [sum_comm]; simp only [sum_mul]; congr! 3; /-> a✝² : x✝² ∈ range K;  a✝¹ : x✝¹ ∈ range K;  a✝ : x✝ ∈ range K  ⊢ c (i, x✝¹) * (B i x✝² * B x✝¹ x✝) * c (x✝², x✝) = c (i, x✝¹) * B x✝¹ x✝ * c (x✝², x✝) * B i x✝² -/ ring
  --> ⊢ (∑ x ∈ range K, ∑ x_1 ∈ range K, (∑ i ∈ range K, ∑ j ∈ range K, c (x, i) * B i j * c (x_1, j)) * if x = x_1 then 1 else 0) = ∑ i ∈ range K, quad K B fun j => c (i, j)
  · exact sum_congr rfl fun i hi => by simp [mem_range.1 hi, quad]
variable {ψ : Config 20 → ℝ}
lemma baz (hψ : Test ψ) (hP : Pauli 10 ψ) {K : ℕ} (w : ℕ → F) {a : ℝ} (ha : 0 < a) (A : Space)
    (i3 : ∀ k l, Integrable fun x => (w k).1 x * (w l).1 x / gs a A x)
    (h : psd K fun k l => (if k = l then 1 else 0) - ∫ x, (w k).1 x * (w l).1 x / gs a A x) :
    GG (embed 10 ψ) K w w w w ≤ 2 * ∑ i, ∑ j ∈ Iio i, ∫ x, gs a A (x i) * gs a A (x j) * ψ x ^ 2 := by
  have sl := gs_slow (A := A) ha.le
  --> sl : Slow (gs a A)
  have key (s t) := lift_pairs (I := range K ×ˢ range K) (M := fun p q => if p = q then 1 else 0) (f := fun p => (w p.1).1) (g := fun p => (w p.2).1)
    (w := fun y => gs a A (y 0) * gs a A (y 1)) s t hP hψ (by fun_prop) (fun _ _ => ⟨F.ra _, F.ra _⟩) fun u hu _ => by
      --> s t : ℕ;  u : (Fin 2 → Space) → ℝ;  hu : Test u;  x✝ : s = t → Pauli 2 u
      --> ⊢ ∑ a ∈ range K ×ˢ range K, ∑ b ∈ range K ×ˢ range K, (if a = b then 1 else 0) * ((∫ (y : Fin 2 → Space), ↑(w a.1) (y 0) * ↑(w a.2) (y 1) * u y) * ∫ (y : Fin 2 → Space), ↑(w b.1) (y 0) * ↑(w b.2) (y 1) * u y) ≤ ∫ (y : Config 2), gs a A (y 0) * gs a A (y 1) * u y ^ 2
      have e (p q : ℕ × ℕ) (y : Config 2) : (w p.1).1 (y 0) * (w p.2).1 (y 1) * ((w q.1).1 (y 0) * (w q.2).1 (y 1)) / (gs a A (y 0) * gs a A (y 1)) =
        ∏ i, (fun i x => (w (![p.1,p.2] i)).1 x * (w (![q.1,q.2] i)).1 x / gs a A x) i (y i) := by simp [Fin.prod_univ_two]; /-> ⊢ … = ↑(w p.1) (y 0) * ↑(w q.1) (y 0) * (↑(w p.2) (y 1) * ↑(w q.2) (y 1)) / (gs a A (y 0) * gs a A (y 1)) -/ ring
      refine le_trans (le_of_eq (sum_congr rfl fun p hp => ?_)) (bess (range K ×ˢ range K) (w := fun p (y : Config 2) => (w p.1).1 (y 0) * (w p.2).1 (y 1))
        (fun y => mul_pos (gs_pos _) (gs_pos _)) (by fun_prop) (fun _ => hu.integrable_mul (by fun_prop)) (fun p q => ?_) fun c => ?_)
      --> p : ℕ × ℕ;  hp : p ∈ range K ×ˢ range K
      --> ⊢ ∑ b ∈ range K ×ˢ range K, (if p = b then 1 else 0) * ((∫ (y : Fin 2 → Space), ↑(w p.1) (y 0) * ↑(w p.2) (y 1) * u y) * …) = (∫ (x : Config 2), ↑(w p.1) (x 0) * ↑(w p.2) (x 1) * u x) ^ 2
      · simp only [ite_mul, zero_mul, sum_ite_eq, hp, if_true, one_mul, sq]
      --> p q : ℕ × ℕ
      --> ⊢ Integrable (fun x => ↑(w p.1) (x 0) * ↑(w p.2) (x 1) * (↑(w q.1) (x 0) * ↑(w q.2) (x 1)) / (gs a A (x 0) * gs a A (x 1))) volume
      · simp only [e]; /-> ⊢ Integrable (fun x => ∏ x_1, ↑(w (![p.1, p.2] x_1)) (x x_1) * ↑(w (![q.1, q.2] x_1)) (x x_1) / gs a A (x x_1)) volume -/ exact Integrable.fintype_prod fun i => i3 _ _
      --> c : ℕ × ℕ → ℝ
      --> ⊢ ∑ k ∈ range K ×ˢ range K, ∑ l ∈ range K ×ˢ range K, (c k * ∫ (x : Config 2), ↑(w k.1) (x 0) * ↑(w k.2) (x 1) * (↑(w l.1) (x 0) * ↑(w l.2) (x 1)) / (gs a A (x 0) * gs a A (x 1))) * c l ≤ ∑ k ∈ range K ×ˢ range K, c k ^ 2
      refine le_trans (le_of_eq ?_) (kron (fun k l => by simp only [mul_comm]) ?_ h c)
      --> ⊢ … = ∑ p ∈ range K ×ˢ range K, ∑ q ∈ range K ×ˢ range K, c p * ((∫ (x : Space), ↑(w p.1) x * ↑(w q.1) x / gs a A x) * ∫ (x : Space), ↑(w p.2) x * ↑(w q.2) x / gs a A x) * c q
      · congr! 4 with p _ q; simp only [e]
        --> p : ℕ × ℕ;  a✝¹ : p ∈ range K ×ˢ range K;  q : ℕ × ℕ;  a✝ : q ∈ range K ×ˢ range K
        --> ⊢ ∫ (x : Config 2), ∏ x_1, ↑(w (![p.1, p.2] x_1)) (x x_1) * ↑(w (![q.1, q.2] x_1)) (x x_1) / gs a A (x x_1) = … * …
        exact (integral_fintype_prod_volume_eq_prod (fun (i : Fin 2) x => (w (![p.1,p.2] i)).1 x * (w (![q.1,q.2] i)).1 x / gs a A x)).trans (by simp)
      --> ⊢ psd K fun k l => ∫ (x : Space), ↑(w k) x * ↑(w l) x / gs a A x
      simp only [div_eq_inv_mul] at i3 ⊢
      --> i3 : ∀ (k l : ℕ), Integrable (fun x => (gs a A x)⁻¹ * (↑(w k) x * ↑(w l) x)) volume
      --> ⊢ psd K fun k l => ∫ (x : Space), (gs a A x)⁻¹ * (↑(w k) x * ↑(w l) x)
      exact psd_moments (fun x => (inv_pos.2 (gs_pos x)).le) fun _ _ _ _ => i3 _ _
  --> key : ∀ (s t : ℕ), ∑ a ∈ range K ×ˢ range K, ∑ b ∈ range K ×ˢ range K, (if a = b then 1 else 0) * spinRdm₂ 10 ψ s t ↑(w a.1) ↑(w a.2) ↑(w b.1) ↑(w b.2) ≤ ∑ i with spin 10 i = s, ∑ j with spin 10 j = t ∧ j ≠ i, ∫ (x : Config 20), gs a A (![x i, x j] 0) * gs a A (![x i, x j] 1) * ψ x ^ 2
  have := sum_le_sum (s := range 2) fun s _ => sum_le_sum (s := range 2) fun t _ => key s t
  --> this : ∑ i ∈ range 2, ∑ i_1 ∈ range 2, ∑ a ∈ range K ×ˢ range K, ∑ b ∈ range K ×ˢ range K, (if a = b then 1 else 0) * spinRdm₂ 10 ψ i i_1 ↑(w a.1) ↑(w a.2) ↑(w b.1) ↑(w b.2) ≤ ∑ i ∈ range 2, ∑ i_1 ∈ range 2, ∑ i with spin 10 i = i, ∑ j with spin 10 j = i_1 ∧ j ≠ i, ∫ (x : Config 20), gs a A (![x i, x j] 0) * gs a A (![x i, x j] 1) * ψ x ^ 2
  rw [← sum_pairs_by_spin] at this
  --> this : … ≤ ∑ i, ∑ j < i, ((∫ (x : Config 20), …) + ∫ (x : Config 20), gs a A (![x j, x i] 0) * gs a A (![x j, x i] 1) * ψ x ^ 2)
  refine le_trans (le_of_eq ?_) (this.trans (le_of_eq ?_))
  --> ⊢ GG (embed 10 ψ) K w w w w = ∑ i ∈ range 2, ∑ i_1 ∈ range 2, ∑ a ∈ range K ×ˢ range K, ∑ b ∈ range K ×ˢ range K, (if a = b then 1 else 0) * spinRdm₂ 10 ψ i i_1 ↑(w a.1) ↑(w a.2) ↑(w b.1) ↑(w b.2)
  · rw [GG, S2, ← sum_product']; unfold G2
    --> ⊢ ∑ x ∈ range K ×ˢ range K, ∑ s ∈ range 2, ∑ t ∈ range 2, g2 (embed 10 ψ) s t (w x.1) (w x.1) (w x.2) (w x.2) = …
    rw [← sum_comm_cycle]; congr! 3 with s _ t _ p hp
    --> s : ℕ;  a✝¹ : s ∈ range 2;  t : ℕ;  a✝ : t ∈ range 2;  p : ℕ × ℕ;  hp : p ∈ range K ×ˢ range K
    --> ⊢ g2 (embed 10 ψ) s t (w p.1) (w p.1) (w p.2) (w p.2) = ∑ b ∈ range K ×ˢ range K, (if p = b then 1 else 0) * spinRdm₂ 10 ψ s t ↑(w p.1) ↑(w p.2) ↑(w b.1) ↑(w b.2)
    simp only [ite_mul, zero_mul, sum_ite_eq, hp, if_true, one_mul]
    --> ⊢ g2 (embed 10 ψ) s t (w p.1) (w p.1) (w p.2) (w p.2) = spinRdm₂ 10 ψ s t ↑(w p.1) ↑(w p.2) ↑(w p.1) ↑(w p.2)
    exact inner_destroy₂ s t hP hψ.rapid (F.ra _) (F.ra _) (F.ra _) (F.ra _)
  --> ⊢ ∑ i, ∑ j < i, ((∫ (x : Config 20), gs a A (![x i, x j] 0) * gs a A (![x i, x j] 1) * ψ x ^ 2) + ∫ (x : Config 20), gs a A (![x j, x i] 0) * gs a A (![x j, x i] 1) * ψ x ^ 2) = …
  · simp only [mul_sum]; congr! 2; rw [two_mul]; congr 2; ext; simp only [Matrix.cons_val_zero, Matrix.cons_val_one]; /-> x✝² : Fin 20;  a✝¹ : x✝² ∈ univ;  x✝¹ : Fin 20;  a✝ : x✝¹ ∈ Iio x✝²;  x✝ : Config 20  ⊢ gs a A (x✝ x✝¹) * gs a A (x✝ x✝²) * ψ x✝ ^ 2 = gs a A (x✝ x✝²) * gs a A (x✝ x✝¹) * ψ x✝ ^ 2 -/ ring
lemma gm_rdm (hψ : Test ψ) (hP : Pauli 10 ψ) (f g : F) : gm (embed 10 ψ) f g = ∑ i, rdm₁ ψ i f.1 g.1 := by
  rw [sum_by_spin 10]; simp only [gm, mkB, LinearMap.mk₂_apply]; /-> ⊢ ∑ s ∈ range 2, ⟪((an s) f) (embed 10 ψ), ((an s) g) (embed 10 ψ)⟫_ℝ = ∑ s ∈ range 2, ∑ i with spin 10 i = s, rdm₁ ψ i ↑f ↑g -/ exact sum_congr rfl fun s _ => inner_destroy₁ s hP hψ.rapid f.ra g.ra
end My
end
end

-- Module Loc
def Loc.Facts : Prop :=
  (∀ «a» : ℕ, «a» < (Numerics.«nW») → (∀ «i» : ℕ, «i» < (Numerics.«WL» «a») → ((Numerics.«Wa» «a») < ((2 : ℝ) * (Numerics.«Da» ((Numerics.«Wx» «a» «i») / (4 : ℕ))))))) ∧
  (∀ «a» : ℕ, «a» < (Numerics.«nW») → (Numerics.psd (Numerics.«WK» «a») fun «k» «l» : ℕ => ((Nat.cast (if («k» = «l») then (1 : ℕ) else (0 : ℕ)) : ℝ) - (∑ «i» ∈ Finset.range (Numerics.«WL» «a»), ((Numerics.«Vc» «a» (0 : ℕ) «k» «i») * (∑ «j» ∈ Finset.range (Numerics.«WL» «a»), ((Numerics.«Vc» «a» (0 : ℕ) «l» «j») * (Numerics.«Bz» «a» «i» «j»)))))))) ∧
  True
section
noncomputable section
namespace My
open QM Finset Numerics Real Fock
open scoped InnerProductSpace
def V4 (a h t k : ℕ) : F := ∑ i ∈ range (Wn a t), Vc a t k i • DD (Wx a i / 4) (x4 h (Wx a i % 4))
def V7 (a h t k : ℕ) : F := ∑ b ∈ range 4, Ex a t b • V4 a h b k
lemma x44 (h g k) : x4 (x4 h g) (x4 h k) = x4 g k := by unfold x4; /-> ⊢ ((h + g) % 2 + 2 * ((h / 2 + g / 2) % 2) + ((h + k) % 2 + 2 * ((h / 2 + k / 2) % 2))) % 2 + 2 * ((((h + g) % 2 + 2 * ((h / 2 + g / 2) % 2)) / 2 + ((h + k) % 2 + 2 * ((h / 2 + k / 2) % 2)) / 2) % 2) = (g + k) % 2 + 2 * ((g / 2 + k / 2) % 2) -/ omega
lemma Wn_le (a t) : Wn a t ≤ WL a + nU := by unfold Wn; /-> ⊢ (if t = 0 then WL a else WL a + nU) ≤ WL a + nU -/ split_ifs <;> omega
lemma ip7 {a l} (hl : l ∈ range (WK a)) (h t u k) : ip (V7 a h t k) (V7 a h u l) = S7 a t u k l := by
  rw [mem_range] at hl
  --> hl : l < WK a
  rw [V7, V7, bss, S7]; congr! 4 with b _ c
  --> b : ℕ;  a✝¹ : b ∈ range 4;  c : ℕ;  a✝ : c ∈ range 4  ⊢ (ip (V4 a h b k)) (V4 a h c l) = S4 a b c k l
  rw [V4, V4, bss, S4, if_pos hl]; refine sum_congr rfl fun i hi => ?_
  --> i : ℕ;  hi : i ∈ range (Wn a b)
  --> ⊢ Vc a b k i * ∑ j ∈ range (Wn a c), Vc a c l j * (ip (DD (Wx a i / 4) (x4 h (Wx a i % 4)))) (DD (Wx a j / 4) (x4 h (Wx a j % 4))) = Vc a b k i * SV a c l i
  rw [SV, if_pos ⟨hl, (mem_range.1 hi).trans_le (Wn_le _ _)⟩]; /-> ⊢ … = Vc a b k i * ∑ j ∈ range (Wn a c), Vc a c l j * St (Wx a i / 4) (Wx a j / 4) (x4 (Wx a i % 4) (Wx a j % 4)) -/ simp only [ip_DD, x44, St]
section
variable (K : ℕ) (γ : ℕ → ℕ → ℕ → ℕ → ℝ)
def Q7 (M : ℕ → ℕ → ℕ → ℕ → ℝ) : ℝ := S2 K fun k l => ∑ t ∈ range 7, ∑ u ∈ range 7, M t u k l * γ t u k l
lemma Qa (M N : ℕ → ℕ → ℕ → ℕ → ℝ) : Q7 K γ (fun t u k l => M t u k l + N t u k l) = Q7 K γ M + Q7 K γ N := by simp only [Q7, S2, add_mul, sum_add_distrib]
lemma Qs (M N : ℕ → ℕ → ℕ → ℕ → ℝ) : Q7 K γ (fun t u k l => M t u k l - N t u k l) = Q7 K γ M - Q7 K γ N := by simp only [Q7, S2, sub_mul, sum_sub_distrib]
lemma Qc (c : ℝ) (M : ℕ → ℕ → ℕ → ℕ → ℝ) : Q7 K γ (fun t u k l => c * M t u k l) = c * Q7 K γ M := by simp only [Q7, S2, mul_sum, mul_assoc]
lemma Qi {p q} (hp : p < 7) (hq : q < 7) (m : ℕ → ℕ → ℝ) : Q7 K γ (fun t u k l => if t = p ∧ u = q then m k l else 0) = S2 K fun k l => m k l * γ p q k l := by
  simp [Q7, ite_and, hp, hq]
lemma Qd {p q} (hp : p < 7) (hq : q < 7) (m : ℕ → ℝ) : Q7 K γ (fun t u k l => tD t u k l p q (m k)) = ∑ k ∈ range K, m k * γ p q k k := by
  unfold tD; rw [Qi K γ hp hq]; /-> ⊢ (S2 K fun k l => (if k = l then m k else 0) * γ p q k l) = ∑ k ∈ range K, m k * γ p q k k -/ exact sum_congr rfl fun k hk => by simp [mem_range.1 hk]
end
def WQ (a h : ℕ) (γ : F → F → ℝ) : ℝ := ∑ b ∈ range 4, ∑ k ∈ range (WK a), ∑ c ∈ range 4, ∑ l ∈ range (WK a), M4 a b k c l * γ (V4 a h b k) (V4 a h c l)
lemma WB_eq (Ψ : Fock) (a h) : WB Ψ (WK a) (V7 a h) (Wth a) (Wp a 1) (Wp a 2) (We a) (Wh a) = WQ a h (fun f g => gm Ψ f g) - Wk a := by
  obtain ⟨γ, hγ⟩ : ∃ γ : ℕ → ℕ → ℕ → ℕ → ℝ, ∀ t u k l, gm Ψ (V7 a h t k) (V7 a h u l) = γ t u k l := ⟨_, fun _ _ _ _ => rfl⟩
  have e : WQ a h (fun f g => gm Ψ f g) = Q7 (WK a) γ (M7f a) := by
    simp only [WQ, Q7, S2, sum_comm (s := range 4) (t := range (WK a))]
    --> ⊢ ∑ x ∈ range (WK a), ∑ y ∈ range (WK a), ∑ x_1 ∈ range 4, ∑ x_2 ∈ range 4, M4 a x_1 x x_2 y * ((gm Ψ) (V4 a h x_1 x)) (V4 a h x_2 y) = ∑ x ∈ range (WK a), ∑ x_1 ∈ range (WK a), ∑ t ∈ range 7, ∑ u ∈ range 7, M7f a t u x x_1 * γ t u x x_1
    refine sum_congr rfl fun k hk => sum_congr rfl fun l hl => ?_
    --> k : ℕ;  hk : k ∈ range (WK a);  l : ℕ;  hl : l ∈ range (WK a)
    --> ⊢ ∑ x ∈ range 4, ∑ x_1 ∈ range 4, M4 a x k x_1 l * ((gm Ψ) (V4 a h x k)) (V4 a h x_1 l) = ∑ t ∈ range 7, ∑ u ∈ range 7, M7f a t u k l * γ t u k l
    simp only [M4, M7, mem_range.1 hk, mem_range.1 hl, and_self, if_true, ← hγ, V7, bss, sum_mul, mul_sum, sum_comm (s := range 4) (t := range 7)]
    --> ⊢ ∑ x ∈ range 7, ∑ y ∈ range 7, ∑ x_1 ∈ range 4, ∑ x_2 ∈ range 4, Ex a x x_1 * Ex a y x_2 * M7f a x y k l * ((gm Ψ) (V4 a h x_1 k)) (V4 a h x_2 l) = ∑ x ∈ range 7, ∑ x_1 ∈ range 7, ∑ x_2 ∈ range 4, ∑ i ∈ range 4, M7f a x x_1 k l * (Ex a x x_2 * (Ex a x_1 i * ((gm Ψ) (V4 a h x_2 k)) (V4 a h i l)))
    congr! 4; /-> a✝³ : x✝³ ∈ range 7;  a✝² : x✝² ∈ range 7;  a✝¹ : x✝¹ ∈ range 4;  a✝ : x✝ ∈ range 4  ⊢ Ex a x✝³ x✝¹ * Ex a x✝² x✝ * M7f a x✝³ x✝² k l * ((gm Ψ) (V4 a h x✝¹ k)) (V4 a h x✝ l) = M7f a x✝³ x✝² k l * (Ex a x✝³ x✝¹ * (Ex a x✝² x✝ * ((gm Ψ) (V4 a h x✝¹ k)) (V4 a h x✝ l))) -/ ring
  have T (b c p q) (hp : p < 7) (hq : q < 7) : Q7 (WK a) γ (fun t u k l => tT a t u k l b c p q) = TT Ψ (WK a) (V7 a h b) (V7 a h c) (V7 a h p) (V7 a h q) := by
    unfold tT; rw [Qi _ _ hp hq]; /-> ⊢ (S2 (WK a) fun k l => S7 a b c k l * γ p q k l) = TT Ψ (WK a) (V7 a h b) (V7 a h c) (V7 a h p) (V7 a h q) -/ exact sum_congr rfl fun k _ => sum_congr rfl fun l hl => by simp only [ip7 hl, hγ]
  have C (f i j) (d : ℕ → ℝ) (hf : f < 7) (hd : ∀ k, ¬ WK a ≤ k → Cd a i k = d k) : Q7 (WK a) γ (fun t u k l => tC a t u k l f i j) = CB Ψ (WK a) (V7 a h 1) (V7 a h f) d (Wh a j) - kC a f i j := by
    simp (disch := omega) only [tC, Qa, Qs, Qd, CB, kC, ← sum_add_distrib, ← sum_sub_distrib]
    --> ⊢ ∑ x ∈ range (WK a), (Cd a i x * (1 - Wh a j x) * Sd a 1 1 x * γ f f x x - Cd a i x * Wh a j x * Sd a f f x * γ 1 1 x x + 2 * Cd a i x * Wh a j x * Sd a 1 f x * γ 1 f x x) = ∑ x ∈ range (WK a), (d x * cost' Ψ (Wh a j x) (V7 a h 1 x) (V7 a h f x) - 2 * Cd a i x * Wh a j x * (Sd a f f x * Sd a 1 1 x - Sd a 1 f x ^ 2))
    refine sum_congr rfl fun k hk => ?_
    --> k : ℕ;  hk : k ∈ range (WK a)
    --> ⊢ Cd a i k * (1 - Wh a j k) * Sd a 1 1 k * γ f f k k - Cd a i k * Wh a j k * Sd a f f k * γ 1 1 k k + 2 * Cd a i k * Wh a j k * Sd a 1 f k * γ 1 f k k = d k * cost' Ψ (Wh a j k) (V7 a h 1 k) (V7 a h f k) - 2 * Cd a i k * Wh a j k * (Sd a f f k * Sd a 1 1 k - Sd a 1 f k ^ 2)
    simp only [cost', cost, ip7 hk, hγ, Sd, hd k (not_le.2 (mem_range.1 hk))]; /-> ⊢ d k * (1 - Wh a j k) * S7 a 1 1 k k * γ f f k k - d k * Wh a j k * S7 a f f k k * γ 1 1 k k + 2 * d k * Wh a j k * S7 a 1 f k k * γ 1 f k k = d k * ((1 - Wh a j k) * (S7 a 1 1 k k * γ f f k k) + Wh a j k * (S7 a f f k k * (2 * S7 a 1 1 k k - γ 1 1 k k)) + Wh a j k * (2 * S7 a 1 f k k * γ 1 f k k - 2 * S7 a 1 f k k ^ 2)) - 2 * d k * Wh a j k * (S7 a f f k k * S7 a 1 1 k k - S7 a 1 f k k ^ 2) -/ ring
  have P (z x i) (hz : z < 7) (hx : x < 7) (hi : i < 2) : Q7 (WK a) γ (fun t u k l => tP a t u k l z x i) =
      PT Ψ (WK a) (V7 a h 1) (V7 a h z) (V7 a h x) (We a i) (We a 2) (Wh a i) (Wh a 2) - kC a x i i - kC a z (i+3) 2 := by
    simp (disch := omega) only [tP, tM, Qa, Qs, Qc, Qd, T, Qi]
    rw [C x i i (fun k => 1 / We a i k) hx fun k hk => by simp only [Cd, hk, hi, if_true, if_false],
      C z (i+3) 2 (fun k => (∑ l ∈ range (WK a), 2 * Mo (WK a) (We a i) k l * We a 2 l / We a 2 k) + We a i k) hz fun k hk => by
        --> k : ℕ;  hk : ¬WK a ≤ k
        --> ⊢ Cd a (i + 3) k = ∑ l ∈ range (WK a), 2 * Mo (WK a) (We a i) k l * We a 2 l / We a 2 k + We a i k
        rw [Cd, if_neg hk, if_neg (by omega), if_neg (by omega)]; /-> ⊢ ∑ l ∈ range (WK a), 2 * WMo a (i + 3 - 3) k l * We a 2 l / We a 2 k + We a (i + 3 - 3) k = … -/ rfl]
    simp +contextual only [PT, PB, S2, ip7, hγ, Sd, show WMo a i = Mo (WK a) (We a i) from rfl, mul_sub, sum_sub_distrib, mul_assoc]; ring
  rw [e]; unfold M7f
  simp (disch := omega) only [Qa, Qs, Qc, Qd, T, P]
  rw [C 2 2 2 (fun k => ∑ l ∈ range (WK a), 2 * We a 2 l / We a 2 k) (by omega) fun k hk => by simp [Cd, hk]]
  simp only [WB, Wk, hγ, one_mul]; ring
lemma Wa_pos (a) : 0 < Wa a := mul_pos two_pos (ra_pos _ _)
def wg (a h : ℕ) := gs (Wa a) (rr h (pt (WX a)))
lemma loc (H : Loc.Facts) {ψ : Config 20 → ℝ} (hψ : Test ψ) (hP : Pauli 10 ψ) (n : ⟪embed 10 ψ, embed 10 ψ⟫_ℝ = 1) {a} (ha : a < nW) (h) :
    WQ a h (fun f g => gm (embed 10 ψ) f g) - Wk a ≤ 2 * ∑ i, ∑ j ∈ Iio i, ∫ x, wg a h (x i) * wg a h (x j) * ψ x ^ 2 := by
  rw [← WB_eq]
  --> ⊢ WB (embed 10 ψ) (WK a) (V7 a h) (Wth a) (Wp a 1) (Wp a 2) (We a) (Wh a) ≤ …
  refine (window _ _ n (V7 a h) (κ := Wp a 3) _ _ (fun _ _ => lt_max_of_lt_left (by norm_num)) (fun _ _ => ⟨le_min zero_le_one (le_max_left _ _), min_le_left _ _⟩) ?_ ?_ ?_ ?_).trans ?_
  --> ⊢ Wth a = 0 ∨ Wth a = 1 ∧ V7 a h 0 = V7 a h 1 + V7 a h 2
  · by_cases g : Wt a = 0
    --> g : Wt a = 0
    · left; /-> ⊢ Wth a = 0 -/ simp [Wth, g]
    --> g : ¬Wt a = 0
    refine .inr ⟨by simp [Wth, g], funext fun k => ?_⟩
    --> k : ℕ  ⊢ V7 a h 0 k = (V7 a h 1 + V7 a h 2) k
    simp [V7, s4, Ex, dl, g]; /-> ⊢ V4 a h 0 k = V4 a h 1 k + (V4 a h 0 k + -1 • V4 a h 1 k) -/ module
  --> ⊢ V7 a h 2 = V7 a h 3 + V7 a h 4
  iterate 3
    · funext k; simp only [V7, Pi.add_apply, Pi.smul_apply, smul_sum, ← sum_add_distrib, smul_smul, ← add_smul]
      refine sum_congr rfl fun b _ => congrArg (· • _) ?_; simp [Ex, sub_eq_add_neg]
  --> ⊢ GG (embed 10 ψ) (WK a) (V7 a h 0) (V7 a h 0) (V7 a h 0) (V7 a h 0) ≤ …
  have v : V7 a h 0 = V4 a h 0 := by funext k; /-> k : ℕ  ⊢ V7 a h 0 k = V4 a h 0 k -/ simp [V7, Ex, dl]
  let f (i j : ℕ) (x : Space) := gs (-Wa a) (rr h (pt (WX a))) x * ((DD (Wx a i / 4) (x4 h (Wx a i % 4))).1 x * (DD (Wx a j / 4) (x4 h (Wx a j % 4))).1 x)
  have I (i) (hi : i ∈ range (WL a)) (j) (hj : j ∈ range (WL a)) : Integrable (f i j) ∧ ∫ x, f i j x = Bz a i j := by
    rw [mem_range] at hi hj
    --> hi : i < WL a;  hj : j < WL a
    have p := add_pos (Da_pos (Wx a i / 4)) (Da_pos (Wx a j / 4))
    --> p : 0 < Da (Wx a i / 4) + Da (Wx a j / 4)
    have q : 0 < Da (Wx a i / 4) + Da (Wx a j / 4) + -Wa a := by linarith [H.1 a ha i hi, H.1 a ha j hj]
    have e : ∫ x, f i j x = _ := gs_tri p q
    --> e : ∫ (x : Space), f i j x = trif (Da (Wx a i / 4)) (Da (Wx a j / 4)) (-Wa a) (‖rr (x4 h (Wx a i % 4)) (pt (DX (Wx a i / 4))) - rr (x4 h (Wx a j % 4)) (pt (DX (Wx a j / 4)))‖ ^ 2) (‖rr (x4 h (Wx a i % 4)) (pt (DX (Wx a i / 4))) - rr h (pt (WX a))‖ ^ 2) (‖rr (x4 h (Wx a j % 4)) (pt (DX (Wx a j / 4))) - rr h (pt (WX a))‖ ^ 2)
    refine ⟨.of_integral_ne_zero (by rw [e]; unfold trif p32; positivity), ?_⟩
    --> ⊢ ∫ (x : Space), f i j x = Bz a i j
    simp only [e, Bz, hi, hj, and_self, if_true, rr_x h, rr_n]
    rw [rr_m, ← rr_x, dst_eq, nsq, nsq]; rfl
  have e (k l x) : (V4 a h 0 k).1 x * (V4 a h 0 l).1 x / gs (Wa a) (rr h (pt (WX a))) x = ∑ i ∈ range (WL a), Vc a 0 k i * ∑ j ∈ range (WL a), Vc a 0 l j * f i j x := by
    simp only [V4, Wn, if_true, Submodule.coe_sum, Finset.sum_apply, Submodule.coe_smul, Pi.smul_apply, smul_eq_mul]
    --> ⊢ ((∑ x_1 ∈ range (WL a), Vc a 0 k x_1 * ↑(DD (Wx a x_1 / 4) (x4 h (Wx a x_1 % 4))) x) * ∑ x_1 ∈ range (WL a), Vc a 0 l x_1 * ↑(DD (Wx a x_1 / 4) (x4 h (Wx a x_1 % 4))) x) / gs (Wa a) (rr h (pt (WX a))) x = …
    rw [sum_mul_sum]; simp only [sum_div, mul_sum]; congr! 2
    --> a✝¹ : x✝¹ ∈ range (WL a);  a✝ : x✝ ∈ range (WL a)
    --> ⊢ Vc a 0 k x✝¹ * ↑(DD (Wx a x✝¹ / 4) (x4 h (Wx a x✝¹ % 4))) x * (Vc a 0 l x✝ * ↑(DD (Wx a x✝ / 4) (x4 h (Wx a x✝ % 4))) x) / gs (Wa a) (rr h (pt (WX a))) x = Vc a 0 k x✝¹ * (Vc a 0 l x✝ * f x✝¹ x✝ x)
    simp only [f, gs, neg_mul, exp_neg]; /-> ⊢ … / (rexp (Wa a * ‖x - rr h (pt (WX a))‖ ^ 2))⁻¹ = Vc a 0 k x✝¹ * (Vc a 0 l x✝ * ((rexp (Wa a * ‖x - rr h (pt (WX a))‖ ^ 2))⁻¹⁻¹ * (↑(DD (Wx a x✝¹ / 4) (x4 h (Wx a x✝¹ % 4))) x * ↑(DD (Wx a x✝ / 4) (x4 h (Wx a x✝ % 4))) x))) -/ ring
  have J (k l i) (hi : i ∈ range (WL a)) := (integrable_finsetSum _ fun j hj => (I i hi j hj).1.const_mul (Vc a 0 l j)).const_mul (Vc a 0 k i)
  --> J : ∀ (k l i : ℕ), i ∈ range (WL a) → Integrable (fun x => Vc a 0 k i * ∑ i_1 ∈ range (WL a), Vc a 0 l i_1 * f i i_1 x) volume
  rw [v]; refine baz hψ hP _ (Wa_pos a) _ (fun k l => ?_) (psd_congr (H.2.1 a ha) fun k _ l _ => ?_) <;> simp only [e]
  --> k l : ℕ
  --> ⊢ Integrable (fun x => ∑ i ∈ range (WL a), Vc a 0 k i * ∑ j ∈ range (WL a), Vc a 0 l j * f i j x) volume
  · exact integrable_finsetSum _ (J k l)
  --> k : ℕ;  x✝¹ : k < WK a;  l : ℕ;  x✝ : l < WK a
  --> ⊢ ↑(if k = l then 1 else 0) - ∑ i ∈ range (WL a), Vc a 0 k i * ∑ j ∈ range (WL a), Vc a 0 l j * Bz a i j = (if k = l then 1 else 0) - ∫ (x : Space), ∑ i ∈ range (WL a), Vc a 0 k i * ∑ j ∈ range (WL a), Vc a 0 l j * f i j x
  rw [integral_finsetSum _ (J k l)]; congr 1
  --> ⊢ ↑(if k = l then 1 else 0) = if k = l then 1 else 0
  · split_ifs <;> simp
  --> ⊢ … = ∑ i ∈ range (WL a), ∫ (a_1 : Space), Vc a 0 k i * ∑ i_1 ∈ range (WL a), Vc a 0 l i_1 * f i i_1 a_1
  refine sum_congr rfl fun i hi => ?_
  --> i : ℕ;  hi : i ∈ range (WL a)
  --> ⊢ Vc a 0 k i * ∑ j ∈ range (WL a), Vc a 0 l j * Bz a i j = ∫ (a_1 : Space), Vc a 0 k i * ∑ i_1 ∈ range (WL a), Vc a 0 l i_1 * f i i_1 a_1
  rw [integral_const_mul, integral_finsetSum _ fun j hj => (I i hi j hj).1.const_mul _]; congr 1
  --> ⊢ ∑ j ∈ range (WL a), Vc a 0 l j * Bz a i j = ∑ i_1 ∈ range (WL a), ∫ (a_1 : Space), Vc a 0 l i_1 * f i i_1 a_1
  exact sum_congr rfl fun j hj => by rw [integral_const_mul, (I i hi j hj).2]
end My
end
end

-- Module Asm
def Asm.Facts : Prop :=
  (∀ «a» : ℕ, «a» < (Numerics.«nW») → (∀ «i» : ℕ, «i» < ((Numerics.«WL» «a») + (Numerics.«nU»)) → ((((Numerics.«Wx» «a» «i») / (4 : ℕ)) < (Numerics.«nD»)) ∧ (((0 : ℕ) < (Numerics.«ps» ((Numerics.«Wx» «a» «i») / (4 : ℕ)) «a»)) ∧ (∀ «d» : ℕ, «d» < (Numerics.«nD») → ((«d» = … (the rest restates the numerics in Lean)
section
noncomputable section
namespace My
open QM Finset Numerics Real
def ZF (s k : ℕ) : F := ∑ d ∈ range nD, Zv s k d • sy s (DD d)
lemma ZF_n {s} (hs : s < 4) (k) : ip (ZF s k) (ZF s k) = Zn s k := by
  rw [ZF, bss, Zn]; congr! 1 with d
  --> d : ℕ;  a✝ : d ∈ range nD
  --> ⊢ Zv s k d * ∑ j ∈ range nD, Zv s k j * (ip (sy s (DD d))) (sy s (DD j)) = if Zv s k d = 0 then 0 else Zv s k d * ∑ e ∈ range nD, Zv s k e * ∑ g ∈ range 4, chi s g * St d e g
  rw [skip0 fun h => by simp [h]]; /-> ⊢ Zv s k d * ∑ j ∈ range nD, Zv s k j * (ip (sy s (DD d))) (sy s (DD j)) = Zv s k d * ∑ e ∈ range nD, Zv s k e * ∑ g ∈ range 4, chi s g * St d e g -/ simp only [orth ip _ _ _ (ip_DD _ _) hs hs, if_true, St]
def FQ (γ : F → F → ℝ) : ℝ := ∑ a ∈ range nW, Wp a 0 * ∑ h ∈ range 4, WQ a h γ + ∑ s ∈ range 4, ∑ k ∈ range nZv, γ (ZF s k) (ZF s k)
lemma FQ_eq (H : Asm.Facts) (u : F) : FQ (fun f g => ip u f * ip u g) = ∑ s ∈ range 4, quad nD (Nw s) (fun d => ip u (sy s (DD d))) := by
  have z (a) (ha : a < nW) (i) (hi : i < WL a + nU) := H.1 a ha i hi
  --> z : ∀ a < nW, ∀ i < WL a + nU, Wx a i / 4 < nD ∧ 0 < ps (Wx a i / 4) a ∧ ∀ d < nD, d = Wx a i / 4 ∨ ps d a ≠ ps (Wx a i / 4) a
  have v0 (s a t k) (ha : a < nW) : Vs s a 0 t k = 0 := by
    rw [Vs, ite_eq_right_iff]; /-> ⊢ k < WK a → (∑ i ∈ range (Wn a t), if Wps a i = 0 then Vc a t k i * chi s (Wx a i % 4) else 0) = 0 -/ exact fun _ => sum_eq_zero fun i hi => if_neg (z a ha i ((mem_range.1 hi).trans_le (Wn_le _ _))).2.1.ne'
  have v (s a t k) (ha : a < nW) (hk : k ∈ range (WK a)) (y : ℕ → ℝ) : ∑ d ∈ range nD, Vs s a (ps d a) t k * y d = ∑ i ∈ range (Wn a t), Vc a t k i * (chi s (Wx a i % 4) * y (Wx a i / 4)) := by
    simp only [Vs, mem_range.1 hk, if_true, sum_mul]; rw [sum_comm]; refine sum_congr rfl fun i hi => ?_
    --> i : ℕ;  hi : i ∈ range (Wn a t)
    --> ⊢ ∑ x ∈ range nD, (if Wps a i = ps x a then Vc a t k i * chi s (Wx a i % 4) else 0) * y x = …
    obtain ⟨p, -, q⟩ := z a ha i ((mem_range.1 hi).trans_le (Wn_le _ _))
    --> p : Wx a i / 4 < nD;  q : ∀ d < nD, d = Wx a i / 4 ∨ ps d a ≠ ps (Wx a i / 4) a
    rw [sum_eq_single_of_mem _ (mem_range.2 p) fun d hd n => by rw [if_neg (show Wps a i ≠ _ from ((q d (mem_range.1 hd)).resolve_left n).symm), zero_mul]]
    --> ⊢ (if Wps a i = ps (Wx a i / 4) a then Vc a t k i * chi s (Wx a i % 4) else 0) * y (Wx a i / 4) = …
    simp [Wps, mul_assoc]
  have n (s) : Nw s = fun d e => ∑ a ∈ range nW, Wp a 0 * ∑ t ∈ range 4, ∑ k ∈ range (WK a), ∑ c ∈ range 4, ∑ l ∈ range (WK a), M4 a t k c l * (Vs s a (ps d a) t k * Vs s a (ps e a) c l) + ∑ k ∈ range nZv, Zv s k d * Zv s k e := by
    ext d e; rw [Nw, add_left_inj]
    --> d e : ℕ
    --> ⊢ (if Wany d e = 0 then 0 else ∑ a ∈ range nW, if ps d a * ps e a = 0 then 0 else ∑ t ∈ range 4, ∑ k ∈ range (WK a), Vs s a (ps d a) t k * Ys s a (ps e a) t k) = …
    refine (skip0 fun h => ?_).trans ?_
    --> h : Wany d e = 0  ⊢ (∑ a ∈ range nW, …) = 0
    · rw [Wany, sum_eq_zero_iff] at h; /-> h : ∀ i ∈ range nW, ps d i * ps e i = 0 -/ exact sum_eq_zero fun a ha => if_pos (h a ha)
    --> ⊢ (∑ a ∈ range nW, …) = …
    refine sum_congr rfl fun a ha => ?_
    --> a : ℕ;  ha : a ∈ range nW  ⊢ (if ps d a * ps e a = 0 then 0 else …) = …
    rw [skip0 fun h => by rcases mul_eq_zero.1 h with h | h <;> simp [h, Ys, v0 _ _ _ _ (mem_range.1 ha)]]
    --> ⊢ ∑ t ∈ range 4, ∑ k ∈ range (WK a), Vs s a (ps d a) t k * Ys s a (ps e a) t k = Wp a 0 * ∑ t ∈ range 4, ∑ k ∈ range (WK a), ∑ c ∈ range 4, ∑ l ∈ range (WK a), M4 a t k c l * (Vs s a (ps d a) t k * Vs s a (ps e a) c l)
    simp only [mul_sum]; refine sum_congr rfl fun t _ => sum_congr rfl fun k hk => ?_
    --> t : ℕ;  x✝ : t ∈ range 4;  k : ℕ;  hk : k ∈ range (WK a)
    --> ⊢ … = ∑ x ∈ range 4, ∑ i ∈ range (WK a), Wp a 0 * (M4 a t k x i * (Vs s a (ps d a) t k * Vs s a (ps e a) x i))
    simp only [Ys, mem_range.1 hk, if_true, mul_sum]; congr! 2; /-> a✝¹ : x✝¹ ∈ range 4;  a✝ : x✝ ∈ range (WK a)  ⊢ Vs s a (ps d a) t k * (Wp a 0 * (M4 a t k x✝¹ x✝ * Vs s a (ps e a) x✝¹ x✝)) = Wp a 0 * (M4 a t k x✝¹ x✝ * (Vs s a (ps d a) t k * Vs s a (ps e a) x✝¹ x✝)) -/ ring
  simp only [n, quad_add, quad_sum, quad_mul, quad_outer, sum_add_distrib, FQ]; congr 1
  --> ⊢ (∑ a ∈ range nW, Wp a 0 * ∑ h ∈ range 4, WQ a h fun f g => (ip u) f * (ip u) g) = ∑ x ∈ range 4, ∑ x_1 ∈ range nW, Wp x_1 0 * ∑ x_2 ∈ range 4, ∑ x_3 ∈ range (WK x_1), ∑ x_4 ∈ range 4, ∑ x_5 ∈ range (WK x_1), M4 x_1 x_2 x_3 x_4 x_5 * ((∑ i ∈ range nD, Vs x x_1 (ps i x_1) x_2 x_3 * (ip u) (sy x (DD i))) * ∑ i ∈ range nD, Vs x x_1 (ps i x_1) x_4 x_5 * (ip u) (sy x (DD i)))
  · rw [sum_comm]; refine sum_congr rfl fun a ha => ?_
    --> a : ℕ;  ha : a ∈ range nW
    --> ⊢ (Wp a 0 * …) = ∑ x ∈ range 4, Wp a 0 * ∑ x_1 ∈ range 4, ∑ x_2 ∈ range (WK a), ∑ x_3 ∈ range 4, ∑ x_4 ∈ range (WK a), M4 a x_1 x_2 x_3 x_4 * ((∑ i ∈ range nD, Vs x a (ps i a) x_1 x_2 * (ip u) (sy x (DD i))) * ∑ i ∈ range nD, Vs x a (ps i a) x_3 x_4 * (ip u) (sy x (DD i)))
    rw [← mul_sum]; congr 1; unfold WQ
    --> ⊢ ∑ h ∈ range 4, ∑ b ∈ range 4, ∑ k ∈ range (WK a), ∑ c ∈ range 4, ∑ l ∈ range (WK a), M4 a b k c l * (fun f g => (ip u) f * (ip u) g) (V4 a h b k) (V4 a h c l) = ∑ i ∈ range 4, ∑ x ∈ range 4, ∑ x_1 ∈ range (WK a), ∑ x_2 ∈ range 4, ∑ x_3 ∈ range (WK a), M4 a x x_1 x_2 x_3 * ((∑ i_1 ∈ range nD, Vs i a (ps i_1 a) x x_1 * (ip u) (sy i (DD i_1))) * ∑ i_1 ∈ range nD, Vs i a (ps i_1 a) x_2 x_3 * (ip u) (sy i (DD i_1)))
    iterate 4 (rw [sum_comm, eq_comm, sum_comm, eq_comm]; refine sum_congr rfl fun _ _ => ?_)
    --> x✝⁶ : x✝⁷ ∈ range 4;  x✝⁴ : x✝⁵ ∈ range (WK a);  x✝² : x✝³ ∈ range 4;  x✝ : x✝¹ ∈ range (WK a)
    --> ⊢ ∑ x ∈ range 4, M4 a x✝⁷ x✝⁵ x✝³ x✝¹ * (fun f g => (ip u) f * (ip u) g) (V4 a x x✝⁷ x✝⁵) (V4 a x x✝³ x✝¹) = ∑ x ∈ range 4, M4 a x✝⁷ x✝⁵ x✝³ x✝¹ * ((∑ i ∈ range nD, Vs x a (ps i a) x✝⁷ x✝⁵ * (ip u) (sy x (DD i))) * ∑ i ∈ range nD, Vs x a (ps i a) x✝³ x✝¹ * (ip u) (sy x (DD i)))
    rename_i t _ k hk c _ l hl
    --> t : ℕ;  x✝¹ : t ∈ range 4;  k : ℕ;  hk : k ∈ range (WK a);  c : ℕ;  x✝ : c ∈ range 4;  l : ℕ
    --> hl : l ∈ range (WK a)
    --> ⊢ ∑ x ∈ range 4, M4 a t k c l * (fun f g => (ip u) f * (ip u) g) (V4 a x t k) (V4 a x c l) = ∑ x ∈ range 4, M4 a t k c l * ((∑ i ∈ range nD, Vs x a (ps i a) t k * (ip u) (sy x (DD i))) * ∑ i ∈ range nD, Vs x a (ps i a) c l * (ip u) (sy x (DD i)))
    simp only [← mul_sum, v _ _ _ _ (mem_range.1 ha) hk, v _ _ _ _ (mem_range.1 ha) hl]; congr 1
    --> ⊢ ∑ i ∈ range 4, (ip u) (V4 a i t k) * (ip u) (V4 a i c l) = ∑ i ∈ range 4, (∑ i_1 ∈ range (Wn a t), Vc a t k i_1 * (chi i (Wx a i_1 % 4) * (ip u) (sy i (DD (Wx a i_1 / 4))))) * ∑ i_1 ∈ range (Wn a c), Vc a c l i_1 * (chi i (Wx a i_1 % 4) * (ip u) (sy i (DD (Wx a i_1 / 4))))
    simp only [V4, map_sum, map_smul, smul_eq_mul, sum_mul_sum]
    --> ⊢ ∑ x ∈ range 4, ∑ i ∈ range (Wn a t), ∑ j ∈ range (Wn a c), Vc a t k i * (ip u) (DD (Wx a i / 4) (x4 x (Wx a i % 4))) * (Vc a c l j * (ip u) (DD (Wx a j / 4) (x4 x (Wx a j % 4)))) = ∑ x ∈ range 4, ∑ i ∈ range (Wn a t), ∑ j ∈ range (Wn a c), Vc a t k i * (chi x (Wx a i % 4) * (ip u) (sy x (DD (Wx a i / 4)))) * (Vc a c l j * (chi x (Wx a j % 4) * (ip u) (sy x (DD (Wx a j / 4)))))
    iterate 2 (rw [sum_comm, eq_comm, sum_comm, eq_comm]; refine sum_congr rfl fun _ _ => ?_)
    --> x✝² : x✝³ ∈ range (Wn a t);  x✝ : x✝¹ ∈ range (Wn a c)
    --> ⊢ ∑ x ∈ range 4, Vc a t k x✝³ * (ip u) (DD (Wx a x✝³ / 4) (x4 x (Wx a x✝³ % 4))) * (Vc a c l x✝¹ * (ip u) (DD (Wx a x✝¹ / 4) (x4 x (Wx a x✝¹ % 4)))) = ∑ x ∈ range 4, Vc a t k x✝³ * (chi x (Wx a x✝³ % 4) * (ip u) (sy x (DD (Wx a x✝³ / 4)))) * (Vc a c l x✝¹ * (chi x (Wx a x✝¹ % 4) * (ip u) (sy x (DD (Wx a x✝¹ / 4)))))
    simp only [mul_mul_mul_comm (Vc _ _ _ _) _ (Vc _ _ _ _), ← mul_sum]
    --> ⊢ Vc a t k x✝³ * Vc a c l x✝¹ * ∑ i ∈ range 4, (ip u) (DD (Wx a x✝³ / 4) (x4 i (Wx a x✝³ % 4))) * (ip u) (DD (Wx a x✝¹ / 4) (x4 i (Wx a x✝¹ % 4))) = Vc a t k x✝³ * Vc a c l x✝¹ * ∑ i ∈ range 4, chi i (Wx a x✝³ % 4) * (ip u) (sy i (DD (Wx a x✝³ / 4))) * (chi i (Wx a x✝¹ % 4) * (ip u) (sy i (DD (Wx a x✝¹ / 4))))
    rw [pars _ _ _ (Nat.mod_lt _ four_pos) (Nat.mod_lt _ four_pos)]
  --> ⊢ ∑ x ∈ range 4, ∑ x_1 ∈ range nZv, (ip u) (ZF x x_1) * (ip u) (ZF x x_1) = ∑ x ∈ range 4, ∑ x_1 ∈ range nZv, (∑ i ∈ range nD, Zv x x_1 i * (ip u) (sy x (DD i))) * ∑ i ∈ range nD, Zv x x_1 i * (ip u) (sy x (DD i))
  · simp only [ZF, map_sum, map_smul, smul_eq_mul]
lemma one_body (H : Asm.Facts) (C : Cell.Facts) (u : F) : 0 ≤ (1 - 160 * ry 1) * kin u u + pU u u + FQ fun f g => ip u f * ip u g := by
  obtain ⟨c, hc, hk⟩ := kin_low u
  --> c : ℕ → ℕ → ℝ;  hc : ∀ s < 4, ∀ i < nT, yy u s i = ∑ j ∈ range nT, c s j * Gm s j i
  --> hk : ∑ s ∈ range 4, quad nT (Gm s) (c s) ≤ (kin u) u
  have hp := pot_low C u
  --> hp : (∑ s ∈ range 4, quad nR (Nb s) fun i => yy u s (nD + i)) ≤ eta * (kin u) u + (pU u) u
  rw [FQ_eq H]
  --> ⊢ 0 ≤ (1 - 160 * ry 1) * (kin u) u + (pU u) u + ∑ s ∈ range 4, quad nD (Nw s) fun d => (ip u) (sy s (DD d))
  obtain ⟨-, h8, hz, ht, hs, -⟩ := H
  --> h8 : nT = nC * 8;  hz : ∀ s < 4, ∀ i < nT, ∀ c < nC, Nz s i c ≠ 0 ∨ ∀ r < 8, Ns s i (8 * c + r) = 0
  --> ht : 0 ≤ thK
  --> hs : ∀ s < 4, psd nT fun i j => if j < i then 2 * fin s i j else if i = j then fin s i j else 0
  have key (s) (h : s ∈ range 4) : 0 ≤ thK * quad nT (Gm s) (c s) + (quad nD (Nw s) (fun d => ip u (sy s (DD d))) + quad nR (Nb s) fun i => yy u s (nD+i)) := by
    rw [mem_range] at h
    --> h : s < 4
    have sy' (i j) : Ns s i j = Ns s j i := by rw [Ns, Ns, add_comm]
    have g (i j) (hj : j < nT) : GN s i j = ∑ k ∈ range nT, Gm s i k * Ns s k j := by
      have := sum_range_div_mod nC 8 fun c r => Gm s i (8*c+r) * Ns s j (8*c+r)
      --> this : ∑ p ∈ range (nC * 8), Gm s i (8 * (p / 8) + p % 8) * Ns s j (8 * (p / 8) + p % 8) = ∑ i_1 ∈ range nC, ∑ j_1 ∈ range 8, Gm s i (8 * i_1 + j_1) * Ns s j (8 * i_1 + j_1)
      simp only [Nat.div_add_mod, ← h8] at this
      --> this : ∑ x ∈ range nT, Gm s i x * Ns s j x = …
      simp only [sy' _ j]; rw [this]
      --> ⊢ GN s i j = ∑ i_1 ∈ range nC, ∑ j_1 ∈ range 8, Gm s i (8 * i_1 + j_1) * Ns s j (8 * i_1 + j_1)
      exact sum_congr rfl fun c hc => skip0 fun e => sum_eq_zero fun r hr => by
        --> hc✝ : ∀ s < 4, ∀ i < nT, yy u s i = ∑ j ∈ range nT, c✝ s j * Gm s j i
        --> hk : ∑ s ∈ range 4, quad nT (Gm s) (c✝ s) ≤ (kin u) u;  c : ℕ;  hc : c ∈ range nC;  e : Nz s j c = 0
        --> r : ℕ;  hr : r ∈ range 8  ⊢ Gm s i (8 * c + r) * Ns s j (8 * c + r) = 0
        rw [(hz s h j hj c (mem_range.1 hc)).resolve_left (not_not.2 e) r (mem_range.1 hr), mul_zero]
    have f : fin s = fun i j => thK * Gm s i j + ∑ k ∈ range nT, ∑ l ∈ range nT, Gm s i k * Ns s k l * Gm s j l := by
      ext i j; rw [fin, sum_comm]; congr 1; /-> i j : ℕ  ⊢ ∑ k ∈ range nT, GN s i k * Gm s j k = ∑ y ∈ range nT, ∑ x ∈ range nT, Gm s i x * Ns s x y * Gm s j y -/ exact sum_congr rfl fun l hl => by rw [g _ _ (mem_range.1 hl), sum_mul]
    have fs (i j) : fin s i j = fin s j i := by
      simp only [f]; rw [Gm_sy s i j, sum_comm]; congr! 3; rw [sy']; /-> a✝¹ : x✝¹ ∈ range nT;  a✝ : x✝ ∈ range nT  ⊢ Gm s i x✝ * Ns s x✝¹ x✝ * Gm s j x✝¹ = Gm s j x✝¹ * Ns s x✝¹ x✝ * Gm s i x✝ -/ ring
    have p := psd_add (hs s h) (psd_transpose (hs s h))
    --> p : psd nT fun i j => (if j < i then 2 * fin s i j else if i = j then fin s i j else 0) + if i < j then 2 * fin s j i else if j = i then fin s j i else 0
    have p2 := quad_nonneg (psd_congr p (B := fun i j => 2 * fin s i j) fun i _ j _ => by
      --> i : ℕ;  x✝¹ : i < nT;  j : ℕ;  x✝ : j < nT
      --> ⊢ ((if j < i then 2 * fin s i j else if i = j then fin s i j else 0) + if i < j then 2 * fin s j i else if j = i then fin s j i else 0) = 2 * fin s i j
      simp only [fs j i]; split_ifs <;> first | omega | ring1) (c s)
    --> p2 : 0 ≤ quad nT (fun i j => 2 * fin s i j) (c s)
    have e : quad nT (Ns s) (yy u s) = quad nT (fun i j => ∑ k ∈ range nT, ∑ l ∈ range nT, Gm s i k * Ns s k l * Gm s j l) (c s) := by
      refine Eq.trans ?_ (quad_conj (range nT) (Gm s) (c s))
      --> ⊢ quad nT (Ns s) (yy u s) = quad nT (Ns s) fun i => ∑ a ∈ range nT, c s a * Gm s a i
      exact sum_congr rfl fun i hi => sum_congr rfl fun j hj => by rw [hc s h i (mem_range.1 hi), hc s h j (mem_range.1 hj)]
    have e2 : quad nT (Ns s) (yy u s) = quad nT (Nn s) (yy u s) := by
      unfold Ns; simp only [div_eq_inv_mul, quad_mul, quad_add]; rw [quad_transpose (A := Nn s)]; /-> ⊢ 2⁻¹ * (quad nT (Nn s) (yy u s) + quad nT (Nn s) (yy u s)) = quad nT (Nn s) (yy u s) -/ ring
    have e3 : quad nT (Nn s) (yy u s) = quad nD (Nw s) (fun d => ip u (sy s (DD d))) + quad nR (Nb s) fun i => yy u s (nD+i) := by
      have y (d) (hd : d ∈ range nD) := yy_D u s (i := d) (by rw [mem_range] at hd; unfold nA; /-> d : ℕ;  hd : d < nD  ⊢ d < nD + nQ -/ omega)
      --> y : ∀ d ∈ range nD, yy u s d = (ip u) (sy s (DD d))
      have l (d) (hd : d ∈ range nD) := mem_range.1 hd
      --> l : ∀ d ∈ range nD, d < nD
      have m (i) : ¬ nD + i < nD := by omega
      simp +contextual only [quad, nT, sum_range_add, Nn, y, l, m, if_true, if_false, mul_zero, zero_mul, sum_const_zero, add_zero, zero_add, Nat.add_sub_cancel_left]
    simp only [f, quad_mul, quad_add] at p2; /-> p2 : 0 ≤ 2 * (thK * quad nT (Gm s) (c s) + quad nT (fun i j => ∑ k ∈ range nT, ∑ l ∈ range nT, Gm s i k * Ns s k l * Gm s j l) (c s)) -/ linarith
  have k := sum_nonneg key
  --> k : 0 ≤ ∑ i ∈ range 4, (thK * quad nT (Gm i) (c i) + ((quad nD (Nw i) fun d => (ip u) (sy i (DD d))) + quad nR (Nb i) fun i_1 => yy u i (nD + i_1)))
  simp only [sum_add_distrib, ← mul_sum] at k
  --> k : 0 ≤ thK * ∑ i ∈ range 4, quad nT (Gm i) (c i) + ((∑ x ∈ range 4, quad nD (Nw x) fun d => (ip u) (sy x (DD d))) + ∑ x ∈ range 4, quad nR (Nb x) fun i => yy u x (nD + i))
  grw [hk] at k; unfold thK at k; /-> k : 0 ≤ (1 - eta - 160 * ry 1) * (kin u) u + … -/ linarith
end My
end
end

-- Module Pw
def Pw.Facts : Prop :=
  (∀ «s» : ℕ, «s» < (Numerics.«rn» (0 : ℕ)) → (((Numerics.«rc» (0 : ℕ) «s») ≤ (0 : ℝ)) ∧ ((0 : ℝ) < (Numerics.«hs» «s»)))) ∧
  (∀ «a» : ℕ, «a» < (Numerics.«nW») → (((Numerics.«Ws» «a») < (Numerics.«nS»)) ∧ (((0 : ℝ) ≤ (Numerics.«Wp» «a» (0 : ℕ))) ∧ (((2 : ℝ) * (Numerics.«Wp» … (the rest restates the numerics in Lean)
section
noncomputable section
namespace My
open QM Finset Numerics Real
def si (h i : ℕ) : ℤ := if h % 2 = 0 then i else -i-1
def site (p : ℕ × ℕ) : ℤ × ℤ × ℤ := (si p.2 (WI p.1 0), si (p.2/2) (WI p.1 1), WI p.1 2)
lemma latt (H : Pw.Facts) {s} (hs' : s < rn 0) (x y : Space) :
    ∑ a ∈ range nW with Ws a = s, ∑ h ∈ range 4, 2 * Wp a 0 * (wg a h x * wg a h y) ≤ -rc 0 s * gs (ra 0 s) y x := by
  obtain ⟨h1, h2, h3, -⟩ := H
  --> h1 : ∀ s < rn 0, rc 0 s ≤ 0 ∧ 0 < hs s
  --> h2 : ∀ a < nW, Ws a < nS ∧ 0 ≤ Wp a 0 ∧ 2 * Wp a 0 ≤ lam (Ws a)
  --> h3 : ∀ a < nW, ∀ b < nW, a = b ∨ Ws a ≠ Ws b ∨ WI a 0 ≠ WI b 0 ∨ WI a 1 ≠ WI b 1 ∨ WI a 2 ≠ WI b 2
  obtain ⟨c0, h0⟩ := h1 s hs'
  --> c0 : rc 0 s ≤ 0;  h0 : 0 < hs s
  have hb : 0 < 4 * ra 0 s * hs s ^ 2 := by have := ra_pos 0 s; /-> this : 0 < ra 0 s -/ positivity
  let f (t : ℝ) (i : ℤ) := exp (-(4 * ra 0 s * hs s ^ 2) * (i - t)^2)
  let T (p : ℤ × ℤ × ℤ) := f ((x 0 + y 0)/2/hs s - 1/2) p.1 * (f ((x 1 + y 1)/2/hs s - 1/2) p.2.1 * f ((x 2 + y 2)/2/hs s + 200) p.2.2)
  have t0 : 0 < theta _ := lt_of_lt_of_le (by simp) (theta_le hb 0 {0})
  --> t0 : 0 < theta (4 * ra 0 s * hs s ^ 2)
  have l0 : 0 ≤ lam s := div_nonneg (neg_nonneg.2 c0) (by positivity)
  have b (S : Finset (ℤ × ℤ × ℤ)) : ∑ p ∈ S, T p ≤ theta (4 * ra 0 s * hs s ^ 2) ^ 3 := by
    refine (sum_le_sum_of_subset_of_nonneg (subset_product.trans (product_subset_product_right subset_product)) fun _ _ _ => by simp only [T, f]; positivity).trans ?_
    --> ⊢ ∑ i ∈ image Prod.fst S ×ˢ image Prod.fst (image Prod.snd S) ×ˢ image Prod.snd (image Prod.snd S), T i ≤ theta (4 * ra 0 s * hs s ^ 2) ^ 3
    simp only [T, sum_product, ← mul_sum, ← sum_mul, pow_three, f]
    gcongr <;> exact theta_le hb _ _
  have b2 := b (({a ∈ range nW | Ws a = s} ×ˢ range 4).image site)
  --> b2 : ∑ p ∈ image site ({a ∈ range nW | Ws a = s} ×ˢ range 4), T p ≤ theta (4 * ra 0 s * hs s ^ 2) ^ 3
  rw [sum_image, sum_product] at b2
  --> b2 : ∑ x ∈ range nW with Ws x = s, ∑ y ∈ range 4, T (site (x, y)) ≤ theta (4 * ra 0 s * hs s ^ 2) ^ 3
  · refine le_trans ?_ ((mul_le_mul_of_nonneg_left b2 (mul_nonneg l0 (gs_pos (a := ra 0 s) (A := y) x).le)).trans_eq (by unfold lam; /-> ⊢ -rc 0 s / theta (4 * ra 0 s * hs s ^ 2) ^ 3 * gs (ra 0 s) y x * theta (4 * ra 0 s * hs s ^ 2) ^ 3 = -rc 0 s * gs (ra 0 s) y x -/ field_simp))
    --> ⊢ … ≤ lam s * gs (ra 0 s) y x * ∑ x ∈ range nW with Ws x = s, ∑ y ∈ range 4, T (site (x, y))
    simp only [mul_sum]; refine sum_le_sum fun a ha => sum_le_sum fun h _ => ?_
    --> a : ℕ;  ha : a ∈ {a ∈ range nW | Ws a = s};  h : ℕ;  x✝ : h ∈ range 4
    --> ⊢ 2 * Wp a 0 * (wg a h x * wg a h y) ≤ lam s * gs (ra 0 s) y x * T (site (a, h))
    rw [mem_filter, mem_range] at ha
    --> ha : a < nW ∧ Ws a = s
    have e : wg a h x * wg a h y = gs (ra 0 s) y x * T (site (a,h)) := by
      simp only [wg, gs, T, f, ← exp_add, nsq, sq2, rr0, rr1, rr2, pt0, pt1, pt2, site, si, Wa, WX, rf, ha.2]
      congr 1; norm_num; split_ifs <;> field_simp <;> ring
    rw [mul_assoc (lam s), ← e]
    --> ⊢ 2 * Wp a 0 * (wg a h x * wg a h y) ≤ lam s * (wg a h x * wg a h y)
    exact mul_le_mul_of_nonneg_right (by have := h2 a ha.1; rw [ha.2] at this; tauto) (mul_pos (gs_pos _) (gs_pos _)).le
  --> ⊢ Set.InjOn site ↑({a ∈ range nW | Ws a = s} ×ˢ range 4)
  rintro ⟨a, h⟩ p ⟨c, g⟩ q e
  --> a h : ℕ;  p : (a, h) ∈ ↑({a ∈ range nW | Ws a = s} ×ˢ range 4);  c g : ℕ
  --> q : (c, g) ∈ ↑({a ∈ range nW | Ws a = s} ×ˢ range 4);  e : site (a, h) = site (c, g)
  --> ⊢ (a, h) = (c, g)
  simp only [mem_coe, mem_product, mem_filter, mem_range, site, si, Prod.mk.injEq] at p q e ⊢
  --> p : (a < nW ∧ Ws a = s) ∧ h < 4;  q : (c < nW ∧ Ws c = s) ∧ g < 4
  --> e : ((if h % 2 = 0 then ↑(WI a 0) else -↑(WI a 0) - 1) = if g % 2 = 0 then ↑(WI c 0) else -↑(WI c 0) - 1) ∧ ((if h / 2 % 2 = 0 then ↑(WI a 1) else -↑(WI a 1) - 1) = if g / 2 % 2 = 0 then ↑(WI c 1) else -↑(WI c 1) - 1) ∧ ↑(WI a 2) = ↑(WI c 2)
  --> ⊢ a = c ∧ h = g
  have := h3 a p.1.1 c q.1.1
  --> this : a = c ∨ Ws a ≠ Ws c ∨ WI a 0 ≠ WI c 0 ∨ WI a 1 ≠ WI c 1 ∨ WI a 2 ≠ WI c 2
  split_ifs at e <;> omega
def OP (s : ℕ) (y : Space) : ℝ := ∑ o ∈ range nO, Oss s o * sg4 (ra 0 s) (pt (OX o)) y
def PS (a h : ℕ) (x : Config 20) : ℝ := ∑ i, ∑ j ∈ Iio i, wg a h (x i) * wg a h (x j)
lemma scale (H : Pw.Facts) {s} (hs' : s < rn 0) (x : Config 20) :
    ∑ a ∈ range nW with Ws a = s, ∑ h ∈ range 4, 2 * Wp a 0 * PS a h x + Ocon s + ∑ i, -rc 0 s * OP s (x i) ≤ ∑ i, ∑ j ∈ Iio i, -rc 0 s * gs (ra 0 s) (x j) (x i) := by
  unfold Ocon; split_ifs with g
  --> g : s < nS  ⊢ … + 0 + ∑ i, -rc 0 s * OP s (x i) ≤ …
  · have z (y) : OP s y = 0 := sum_eq_zero fun o ho => by
      --> y : Space;  o : ℕ;  ho : o ∈ range nO  ⊢ Oss s o * sg4 (ra 0 s) (pt (OX o)) y = 0
      have := H.2.2.2.1 o (mem_range.1 ho); /-> this : nS ≤ Os o ∧ Os o < rn 0 -/ rw [Oss, if_neg (by omega), zero_mul]
    simp only [z, mul_zero, sum_const_zero, add_zero]
    --> ⊢ ∑ a ∈ range nW with Ws a = s, ∑ h ∈ range 4, 2 * Wp a 0 * PS a h x ≤ ∑ i, ∑ j < i, -rc 0 s * gs (ra 0 s) (x j) (x i)
    simp only [PS, mul_sum]
    --> ⊢ ∑ x_1 ∈ range nW with Ws x_1 = s, ∑ h ∈ range 4, ∑ x_2, ∑ i < x_2, 2 * Wp x_1 0 * (wg x_1 h (x x_2) * wg x_1 h (x i)) ≤ …
    rw [sum_comm_cycle]; refine sum_le_sum fun i _ => ?_
    --> i : Fin 20;  x✝ : i ∈ univ
    --> ⊢ ∑ x_1 ∈ range nW with Ws x_1 = s, ∑ y ∈ range 4, ∑ i_1 < i, 2 * Wp x_1 0 * (wg x_1 y (x i) * wg x_1 y (x i_1)) ≤ …
    rw [sum_comm_cycle]; /-> ⊢ ∑ z < i, ∑ x_1 ∈ range nW with Ws x_1 = s, ∑ y ∈ range 4, 2 * Wp x_1 0 * (wg x_1 y (x i) * wg x_1 y (x z)) ≤ … -/ exact sum_le_sum fun j _ => latt H hs' _ _
  --> g : ¬s < nS  ⊢ … + rc 0 s * (10 + Oself s / 2) + ∑ i, -rc 0 s * OP s (x i) ≤ …
  rw [filter_eq_empty_iff.2 fun a ha e => g (by have := H.2.1 a (mem_range.1 ha); rw [e] at this; /-> a : ℕ;  ha : a ∈ range nW;  e : Ws a = s;  this : s < nS ∧ 0 ≤ Wp a 0 ∧ 2 * Wp a 0 ≤ lam s  ⊢ s < nS -/ tauto)]
  --> ⊢ ∑ a ∈ ∅, … + rc 0 s * (10 + Oself s / 2) + ∑ i, -rc 0 s * OP s (x i) ≤ …
  have o := (posKernel_gaussian (ra_pos 0 s).le).onsager x (range nO ×ˢ range 4) (fun p => Oss s p.1) fun p => rr p.2 (pt (OX p.1))
  --> o : ∑ i, (∑ a ∈ range nO ×ˢ range 4, Oss s a.1 * rexp (-ra 0 s * ‖x i - rr a.2 (pt (OX a.1))‖ ^ 2) - rexp (-ra 0 s * ‖x i - x i‖ ^ 2) / 2) - (∑ a ∈ range nO ×ˢ range 4, ∑ b ∈ range nO ×ˢ range 4, Oss s a.1 * rexp (-ra 0 s * ‖rr a.2 (pt (OX a.1)) - rr b.2 (pt (OX b.1))‖ ^ 2) * Oss s b.1) / 2 ≤ ∑ i, ∑ j < i, rexp (-ra 0 s * ‖x i - x j‖ ^ 2)
  have o2 : ∑ i, OP s (x i) - 10 - Oself s / 2 ≤ ∑ i, ∑ j ∈ Iio i, gs (ra 0 s) (x j) (x i) := by
    refine le_trans (le_of_eq ?_) o
    --> ⊢ ∑ i, OP s (x i) - 10 - Oself s / 2 = ∑ i, (∑ a ∈ range nO ×ˢ range 4, Oss s a.1 * rexp (-ra 0 s * ‖x i - rr a.2 (pt (OX a.1))‖ ^ 2) - rexp (-ra 0 s * ‖x i - x i‖ ^ 2) / 2) - (∑ a ∈ range nO ×ˢ range 4, ∑ b ∈ range nO ×ˢ range 4, Oss s a.1 * rexp (-ra 0 s * ‖rr a.2 (pt (OX a.1)) - rr b.2 (pt (OX b.1))‖ ^ 2) * Oss s b.1) / 2
    simp only [sum_product, sum_sub_distrib]; congr 2
    --> ⊢ ∑ i, OP s (x i) = ∑ x_1, ∑ x_2 ∈ range nO, ∑ x_3 ∈ range 4, Oss s x_2 * rexp (-ra 0 s * ‖x x_1 - rr x_3 (pt (OX x_2))‖ ^ 2)
    · simp only [OP, sg4, mul_sum, gs]
    --> ⊢ 10 = ∑ x_1, rexp (-ra 0 s * ‖x x_1 - x x_1‖ ^ 2) / 2
    · norm_num
    --> ⊢ Oself s = ∑ x ∈ range nO, ∑ x_1 ∈ range 4, ∑ x_2 ∈ range nO, ∑ x_3 ∈ range 4, Oss s x * rexp (-ra 0 s * ‖rr x_1 (pt (OX x)) - rr x_3 (pt (OX x_2))‖ ^ 2) * Oss s x_2
    · simp only [nsq]; /-> ⊢ Oself s = ∑ x ∈ range nO, ∑ x_1 ∈ range 4, ∑ x_2 ∈ range nO, ∑ x_3 ∈ range 4, Oss s x * rexp (-ra 0 s * sq2 ((rr x_1 (pt (OX x))).ofLp 0 - (rr x_3 (pt (OX x_2))).ofLp 0) ((rr x_1 (pt (OX x))).ofLp 1 - (rr x_3 (pt (OX x_2))).ofLp 1) ((rr x_1 (pt (OX x))).ofLp 2 - (rr x_3 (pt (OX x_2))).ofLp 2)) * Oss s x_2 -/ rfl
  simp only [← mul_sum, sum_empty]; /-> ⊢ 0 + rc 0 s * (10 + Oself s / 2) + -rc 0 s * ∑ i, OP s (x i) ≤ -rc 0 s * ∑ i, ∑ i_1 < i, gs (ra 0 s) (x i_1) (x i) -/ linarith [mul_le_mul_of_nonpos_left o2 (H.1 s hs').1]
lemma UU_eq (H : Pw.Facts) (y) : UU y = -ns (fun r => ∑ j ∈ range (rn 1), rc 1 j * exp (-ra 1 j * r^2)) y + ∑ s ∈ range (rn 0), -rc 0 s * OP s y + kap := by
  rw [UU, nb, sum_range_succ, sum_range_add]; congr 1; congr 1
  --> ⊢ ∑ x ∈ range (3 * rn 1), Uc x * sg4 (Ua x) (pt (UX x)) y = …
  · let f (a j : ℕ) := -nZ (qn a) * rc 1 j / (if a = 1 then 2 else 4) * sg4 (ra 1 j) (pt (nX (qn a))) y
    refine Eq.trans (sum_congr rfl fun b hb => ?_) ((sum_range_div_mod 3 (rn 1) f).trans ?_)
    --> b : ℕ;  hb : b ∈ range (3 * rn 1)  ⊢ Uc b * sg4 (Ua b) (pt (UX b)) y = f (b / rn 1) (b % rn 1)
    · simp [Uc, Ua, UX, pt, mem_range.1 hb, f]
    --> ⊢ ∑ i ∈ range 3, ∑ j ∈ range (rn 1), f i j = …
    simp only [ns, mul_sum, ← sum_neg_distrib, sum_comm (t := range (rn 1))]; refine sum_congr rfl fun j _ => ?_
    --> j : ℕ;  x✝ : j ∈ range (rn 1)
    --> ⊢ ∑ x ∈ range 3, f x j = ∑ x ∈ range 4, -(nZ x * (rc 1 j * rexp (-ra 1 j * ‖y - pt (nX x)‖ ^ 2)))
    simp [f, sg4, sum_range_succ, qn, nZ, gs, rr, pt, nX, rf]; ring
  --> ⊢ ∑ x ∈ range nO, Uc (3 * rn 1 + x) * sg4 (Ua (3 * rn 1 + x)) (pt (UX (3 * rn 1 + x))) y = …
  · simp only [OP, mul_sum]; rw [sum_comm]; refine sum_congr rfl fun o ho => ?_
    --> o : ℕ;  ho : o ∈ range nO
    --> ⊢ Uc (3 * rn 1 + o) * sg4 (Ua (3 * rn 1 + o)) (pt (UX (3 * rn 1 + o))) y = ∑ x ∈ range (rn 0), -rc 0 x * (Oss x o * sg4 (ra 0 x) (pt (OX o)) y)
    rw [mem_range] at ho
    --> ho : o < nO
    simp [Uc, Ua, UX, pt, ho, Oss, (H.2.2.2.1 o ho).2, mul_assoc]
  --> ⊢ Uc (3 * rn 1 + nO) * sg4 (Ua (3 * rn 1 + nO)) (pt (UX (3 * rn 1 + nO))) y = kap
  · simp [Uc, Ua, sg4, gs]
def VH (y : Space) : ℝ := UU y - ry 1 * ns (fun r => 1 / r^2) y
lemma ae_nuc : ∀ᵐ y : Space, ∀ a, 0 < ‖y - pt (nX a)‖ := ae_all_iff.2 fun _ => (volume.ae_ne _).mono fun _ => norm_sub_pos_iff.2
lemma pot_ge (H : Pw.Facts) (R : Rad.Facts) : ∀ᵐ x : Config 20, E0 + ∑ i, VH (x i) + ∑ a ∈ range nW, ∑ h ∈ range 4, 2 * Wp a 0 * PS a h x ≤ Sys.potential x := by
  filter_upwards [ae_distinct, ae_all_iff.2 (ae_particle (N := 20) ae_nuc)] with x hd hn
  --> x : Config 20;  hd : ∀ (i j : Fin 20), i ≠ j → x i ≠ x j
  --> hn : ∀ (i : Fin 20) (a : ℕ), 0 < ‖x i - pt (nX a)‖
  obtain ⟨z1, z2, z3⟩ : ry 0 = 0 ∧ rz 0 = 0 ∧ rz 1 = 0 := by have := H.2.2.2.2.2.1; /-> this : ry 0 = 0 ∧ rz 0 = 0 ∧ rz 1 = 0 -/ tauto
  have a := sum_le_sum fun s hs => scale H (mem_range.1 hs) x
  --> a : ∑ i ∈ range (rn 0), (∑ a ∈ range nW with Ws a = i, ∑ h ∈ range 4, 2 * Wp a 0 * PS a h x + Ocon i + ∑ i_1, -rc 0 i * OP i (x i_1)) ≤ ∑ i ∈ range (rn 0), ∑ i_1, ∑ j < i_1, -rc 0 i * gs (ra 0 i) (x j) (x i_1)
  rw [sum_add_distrib, sum_add_distrib, sum_fiberwise_of_maps_to fun a ha => mem_range.2 (H.2.2.2.2.1 a (mem_range.1 ha))] at a
  --> a : ∑ i ∈ range nW, ∑ h ∈ range 4, 2 * Wp i 0 * PS i h x + ∑ x ∈ range (rn 0), Ocon x + ∑ x_1 ∈ range (rn 0), ∑ i, -rc 0 x_1 * OP x_1 (x i) ≤ …
  simp only [sum_comm (s := range (rn 0))] at a
  --> a : … + ∑ y, ∑ x_1 ∈ range (rn 0), -rc 0 x_1 * OP x_1 (x y) ≤ ∑ x_1, ∑ y < x_1, ∑ x_2 ∈ range (rn 0), -rc 0 x_2 * gs (ra 0 x_2) (x y) (x x_1)
  have b : ∑ i, ∑ j ∈ Iio i, ∑ s ∈ range (rn 0), -rc 0 s * gs (ra 0 s) (x j) (x i) ≤ ∑ i, ∑ j ∈ Iio i, (vv ‖x i - x j‖ + rB 0) :=
    sum_le_sum fun i _ => sum_le_sum fun j hj => by
      --> i : Fin 20;  x✝ : i ∈ univ;  j : Fin 20;  hj : j ∈ Iio i
      --> ⊢ ∑ s ∈ range (rn 0), -rc 0 s * gs (ra 0 s) (x j) (x i) ≤ vv ‖x i - x j‖ + rB 0
      have := rad R four_pos (norm_sub_pos_iff.2 (hd i j (mem_Iio.1 hj).ne'))
      --> this : 0 ≤ rsg 0 * vv ‖x i - x j‖ + ry 0 / ‖x i - x j‖ ^ 2 + rz 0 / ‖x i - x j‖ + (rB 0 + ∑ j_1 ∈ range (rn 0), rc 0 j_1 * rexp (-ra 0 j_1 * ‖x i - x j‖ ^ 2))
      simp [z1, z2, rsg] at this; simp [gs]; /-> this : 0 ≤ vv ‖x i - x j‖ + (rB 0 + ∑ x_1 ∈ range (rn 0), rc 0 x_1 * rexp (-(ra 0 x_1 * ‖x i - x j‖ ^ 2)))  ⊢ -∑ x_1 ∈ range (rn 0), rc 0 x_1 * rexp (-(ra 0 x_1 * ‖x i - x j‖ ^ 2)) ≤ vv ‖x i - x j‖ + rB 0 -/ linarith
  have c (i) : VH (x i) + ns vv (x i) ≤ ∑ s ∈ range (rn 0), -rc 0 s * OP s (x i) + (kap + 20 * rB 1) := by
    have t (a) := rad R (m := 1) (by simp) (hn i a)
    --> t : ∀ (a : ℕ), 0 ≤ rsg 1 * vv ‖x i - pt (nX a)‖ + ry 1 / ‖x i - pt (nX a)‖ ^ 2 + rz 1 / ‖x i - pt (nX a)‖ + (rB 1 + ∑ j ∈ range (rn 1), rc 1 j * rexp (-ra 1 j * ‖x i - pt (nX a)‖ ^ 2))
    simp only [z3, rsg] at t
    --> t : ∀ (a : ℕ), 0 ≤ (if 1 % 2 = 0 then 1 else -1) * vv ‖x i - pt (nX a)‖ + ry 1 / ‖x i - pt (nX a)‖ ^ 2 + 0 / ‖x i - pt (nX a)‖ + …
    simp only [VH, UU_eq H, ns, s4, nZ]; norm_num at t ⊢
    --> t : ∀ (a : ℕ), 0 ≤ -vv ‖x i - pt (nX a)‖ + ry 1 / ‖x i - pt (nX a)‖ ^ 2 + (rB 1 + ∑ x_1 ∈ range (rn 1), rc 1 x_1 * rexp (-(ra 1 x_1 * ‖x i - pt (nX a)‖ ^ 2)))
    --> ⊢ (long)
    linear_combination 7 * t 0 + 5 * t 1 + 5 * t 2 + 3 * t 3
  have c2 := sum_le_sum (s := univ) fun i _ => c i
  --> c2 : ∑ i, (VH (x i) + ns vv (x i)) ≤ ∑ i, (∑ s ∈ range (rn 0), -rc 0 s * OP s (x i) + (kap + 20 * rB 1))
  have n : ∑ i : Fin 20, ∑ j ∈ Iio i, rB 0 = 190 * rB 0 := by
    simp only [sum_const, Fin.card_Iio, ← sum_smul]; rw [show ∑ i : Fin 20, (i:ℕ) = 190 by decide]; /-> ⊢ 190 • rB 0 = 190 * rB 0 -/ simp
  simp only [sum_add_distrib, n] at b
  --> b : … ≤ ∑ x_1, ∑ x_2 < x_1, vv ‖x x_1 - x x_2‖ + 190 * rB 0
  simp only [sum_add_distrib, sum_const, card_univ, Fintype.card_fin, nsmul_eq_mul, Nat.cast_ofNat] at c2
  --> c2 : ∑ x_1, VH (x x_1) + ∑ x_1, ns vv (x x_1) ≤ ∑ x_1, ∑ s ∈ range (rn 0), -rc 0 s * OP s (x x_1) + (20 * kap + 20 * (20 * rB 1))
  rw [pot_eq, sum_sub_distrib, E0]; /-> ⊢ Enn - 190 * rB 0 - 400 * rB 1 - 20 * kap + ∑ s ∈ range (rn 0), Ocon s + ∑ i, VH (x i) + … ≤ Enn + (∑ x_1, ∑ j < x_1, vv ‖x x_1 - x j‖ - ∑ x_1, ns vv (x x_1)) -/ linarith
end My
end
end

-- Module Low
section
noncomputable section
namespace My
open QM Finset Numerics Real Fock
open scoped InnerProductSpace
variable {ψ : Config 20 → ℝ}
def LG (ψ : Config 20 → ℝ) (q : (Space → ℝ) → ℝ) (Q : ℝ) : Prop := ∃ R : Fin 20 → ℝ, (∀ i, (Slice.one i).Lifts ψ q (R i)) ∧ ∑ i, R i = Q
lemma LG.add {q r Q R} : LG ψ q Q → LG ψ r R → LG ψ (fun u => q u + r u) (Q + R) := by
  rintro ⟨a, h, rfl⟩ ⟨b, g, rfl⟩; /-> a : Fin 20 → ℝ;  h : ∀ (i : Fin 20), (Slice.one i).Lifts ψ q (a i);  b : Fin 20 → ℝ;  g : ∀ (i : Fin 20), (Slice.one i).Lifts ψ r (b i)  ⊢ LG ψ (fun u => q u + r u) (∑ i, a i + ∑ i, b i) -/ exact ⟨_, fun i => (h i).add (g i), sum_add_distrib⟩
lemma LG.mul {q Q} (c : ℝ) : LG ψ q Q → LG ψ (fun u => c * q u) (c * Q) := by
  rintro ⟨a, h, rfl⟩; /-> a : Fin 20 → ℝ;  h : ∀ (i : Fin 20), (Slice.one i).Lifts ψ q (a i)  ⊢ LG ψ (fun u => c * q u) (c * ∑ i, a i) -/ exact ⟨_, fun i => (h i).const_mul c, (mul_sum ..).symm⟩
lemma LG.sum {q : ℕ → _} {Q : ℕ → ℝ} {s : Finset ℕ} (h : ∀ a, LG ψ (q a) (Q a)) : LG ψ (fun u => ∑ a ∈ s, q a u) (∑ a ∈ s, Q a) := by
  choose R h g using h
  --> R : ℕ → Fin 20 → ℝ;  h : ∀ (a : ℕ) (i : Fin 20), (Slice.one i).Lifts ψ (q a) (R a i)
  --> g : ∀ (a : ℕ), ∑ i, R a i = Q a
  exact ⟨_, fun i => .sum s fun a _ => h a i, by rw [sum_comm]; /-> ⊢ ∑ y ∈ s, ∑ x, R y x = ∑ a ∈ s, Q a -/ simp only [g]⟩
@[fun_prop] lemma VH_w : Weight VH := by unfold VH ns; /-> ⊢ Weight fun y => UU y - ry 1 * ∑ a ∈ range 4, nZ a * (fun r => 1 / r ^ 2) ‖y - pt (nX a)‖ -/ fun_prop
lemma lower (R : Rad.Facts) (C : Cell.Facts) (L : Loc.Facts) (A : Asm.Facts) (P : Pw.Facts) : ELow ≤ Sys.groundEnergy := by
  refine reg.le_groundEnergy_iff_states.2 fun ψ ⟨s, c, hP, n1⟩ => ?_
  --> ψ : (Fin 20 → Space) → ℝ;  x✝ : Sys.IsState ψ;  s : ContDiff ℝ (↑⊤) ψ;  c : HasCompactSupport ψ
  --> hP : Sys.Allowed ψ;  n1 : ∫ (x : Fin 20 → Space), ψ x ^ 2 = 1  ⊢ ELow ≤ Sys.energy ψ
  have hψ : Test ψ := ⟨s, c⟩
  replace hP : Pauli 10 ψ := hP
  have n : ⟪embed 10 ψ, embed 10 ψ⟫_ℝ = 1 := by rw [inner_embed hP hψ.rapid hψ.rapid]; /-> ⊢ ∫ (x : Config 20), ψ x * ψ x = 1 -/ simpa only [sq] using n1
  have b (f g : F) : LG ψ (fun u => (∫ y, f.1 y * u y) * ∫ y, g.1 y * u y) (gm (embed 10 ψ) f g) :=
    ⟨_, fun i => (Slice.one i).lifts_overlaps hψ.rapid (by fun_prop) (by fun_prop), by simp [gm_rdm hψ hP]⟩
  obtain ⟨Q, hQ, sQ⟩ : LG ψ (fun u => FQ fun f g => (∫ y, f.1 y * u y) * ∫ y, g.1 y * u y) (FQ fun f g => gm (embed 10 ψ) f g) := by
    unfold FQ WQ
    exact .add (.sum fun _ => .mul _ (.sum fun _ => .sum fun _ => .sum fun _ => .sum fun _ => .sum fun _ => .mul _ (b _ _))) (.sum fun _ => .sum fun _ => b _ _)
  have o (u) (hu : Test u) : 0 ≤ (∫ y, 1 * gradSq u y) / 2 + (∫ y, VH y * u y ^ 2) + FQ fun f g => (∫ y, f.1 y * u y) * ∫ y, g.1 y * u y := by
    have h := one_body A C ⟨u, hu.smooth, hu.trial, fun k => (hu.pd _).trial⟩
    --> h : 0 ≤ (1 - 160 * ry 1) * (kin ⟨u, ⋯⟩) ⟨u, ⋯⟩ + (pU ⟨u, ⋯⟩) ⟨u, ⋯⟩ + FQ fun f g => (ip ⟨u, ⋯⟩) f * (ip ⟨u, ⋯⟩) g
    simp only [kin_self, pU, pot_def, ip_def, ← sq] at h
    --> h : 0 ≤ ((1 - 160 * ry 1) * ((∫ (x : Space), gradSq u x) / 2) + ∫ (x : Space), UU x * u x ^ 2) + FQ fun f g => (∫ (x : Space), u x * ↑f x) * ∫ (x : Space), u x * ↑g x
    simp only [mul_comm (u _)] at h
    --> h : 0 ≤ … + FQ fun f g => (∫ (x : Space), ↑f x * u x) * ∫ (x : Space), ↑g x * u x
    have t (a) := mul_le_mul_of_nonneg_left (hardy hu (pt (nX a))) (show 0 ≤ ry 1 by have := R.2.1 1 (by simp); /-> this : 0 ≤ ry 1 ∧ 0 ≤ rz 1 ∧ 0 ≤ rtail 1 (mesh rsteps) -/ tauto)
    --> t : ∀ (a : ℕ), ry 1 * ∫ (x : Space), 1 / ‖x - pt (nX a)‖ ^ 2 * u x ^ 2 ≤ ry 1 * (4 * ∫ (x : Space), gradSq u x)
    simp (disch := fun_prop) only [VH, ns, sub_mul, sum_mul, mul_assoc, integral_sub, integral_const_mul, integral_finsetSum, one_mul]
    --> ⊢ 0 ≤ (∫ (y : Space), gradSq u y) / 2 + ((∫ (a : Space), UU a * u a ^ 2) - ry 1 * ∑ x ∈ range 4, nZ x * ∫ (a : Space), 1 / ‖a - pt (nX x)‖ ^ 2 * u a ^ 2) + …
    rw [s4, show nZ 0 = 7 from rfl, show nZ 1 = 5 from rfl, show nZ 2 = 5 from rfl, show nZ 3 = 3 from rfl]
    --> ⊢ 0 ≤ (∫ (y : Space), gradSq u y) / 2 + ((∫ (a : Space), UU a * u a ^ 2) - ry 1 * ((((7 * ∫ (a : Space), 1 / ‖a - pt (nX 0)‖ ^ 2 * u a ^ 2) + 5 * ∫ (a : Space), 1 / ‖a - pt (nX 1)‖ ^ 2 * u a ^ 2) + 5 * ∫ (a : Space), 1 / ‖a - pt (nX 2)‖ ^ 2 * u a ^ 2) + 3 * ∫ (a : Space), 1 / ‖a - pt (nX 3)‖ ^ 2 * u a ^ 2)) + …
    linarith [t 0, t 1, t 2, t 3]
  have o2 (i) : 0 ≤ (∫ x, gradSqOf i ψ x) / 2 + (∫ x, VH (x i) * ψ x ^ 2) + Q i := by
    simpa using Slice.Lifts.zero.le ((((lifts_gradSq hψ i (.const 1)).div_const 2).add ((Slice.one i).lifts_mean hψ.rapid VH_w)).add (hQ i)) fun x => o _ ((Slice.one i).test hψ x)
  have o3 := sum_nonneg (s := univ) fun i _ => o2 i
  --> o3 : 0 ≤ ∑ i, (((∫ (x : Config 20), gradSqOf i ψ x) / 2 + ∫ (x : Fin 20 → Space), VH (x i) * ψ x ^ 2) + Q i)
  simp only [sum_add_distrib, sQ, FQ] at o3
  --> o3 : 0 ≤ (∑ x, (∫ (x_1 : Config 20), gradSqOf x ψ x_1) / 2 + ∑ x, ∫ (x_1 : Fin 20 → Space), VH (x_1 x) * ψ x_1 ^ 2) + ((∑ a ∈ range nW, Wp a 0 * ∑ h ∈ range 4, WQ a h fun f g => ((gm (embed 10 ψ)) f) g) + ∑ x ∈ range 4, ∑ x_1 ∈ range nZv, ((gm (embed 10 ψ)) (ZF x x_1)) (ZF x x_1))
  have w := reg.weight
  --> w : Weight Sys.potential
  have i1 (i) : Integrable fun x : Config 20 => VH (x i) * ψ x ^ 2 := by unfold VH ns; /-> ⊢ Integrable (fun x => (UU (x i) - ry 1 * ∑ a ∈ range 4, nZ a * (fun r => 1 / r ^ 2) ‖x i - pt (nX a)‖) * ψ x ^ 2) volume -/ fun_prop
  have i2 (a h i j) : Integrable fun x : Config 20 => wg a h (x i) * wg a h (x j) * ψ x ^ 2 := by
    have : Slow (wg a h) := gs_slow (Wa_pos a).le
    fun_prop
  have i3 (a h) : Integrable fun x : Config 20 => PS a h x * ψ x ^ 2 := by
    simp only [PS, sum_mul]; /-> ⊢ Integrable (fun x => ∑ x_1, ∑ i < x_1, wg a h (x x_1) * wg a h (x i) * ψ x ^ 2) volume -/ exact integrable_finsetSum _ fun i _ => integrable_finsetSum _ fun j _ => i2 ..
  have i4 (a) := integrable_finsetSum (range 4) fun h _ => (i3 a h).const_mul (2 * Wp a 0)
  --> i4 : ∀ (a : ℕ), Integrable (fun a_1 => ∑ i ∈ range 4, 2 * Wp a 0 * (PS a i a_1 * ψ a_1 ^ 2)) volume
  have i5 := integrable_finsetSum (range nW) fun a _ => i4 a
  --> i5 : Integrable (fun a => ∑ i ∈ range nW, ∑ i_1 ∈ range 4, 2 * Wp i 0 * (PS i i_1 a * ψ a ^ 2)) volume
  have i6 := integrable_finsetSum univ fun i _ => i1 i
  --> i6 : Integrable (fun a => ∑ i, VH (a i) * ψ a ^ 2) volume
  have i7 : Integrable fun x => E0 * ψ x ^ 2 := by fun_prop
  have m := integral_mono_ae (g := fun x => Sys.potential x * ψ x ^ 2) ((i7.add i6).add i5) (by fun_prop) ((pot_ge P R).mono fun x h => by
    --> x : Config 20
    --> h : E0 + ∑ i, VH (x i) + ∑ a ∈ range nW, ∑ h ∈ range 4, 2 * Wp a 0 * PS a h x ≤ Sys.potential x
    --> ⊢ (((fun x => E0 * ψ x ^ 2) + fun a => ∑ i, VH (a i) * ψ a ^ 2) + fun a => ∑ i ∈ range nW, ∑ i_1 ∈ range 4, 2 * Wp i 0 * (PS i i_1 a * ψ a ^ 2)) x ≤ (fun x => Sys.potential x * ψ x ^ 2) x
    simpa only [Pi.add_apply, add_mul, sum_mul, mul_assoc] using mul_le_mul_of_nonneg_right h (sq_nonneg (ψ x)))
  --> m : ∫ (x : Fin 20 → Space), (((fun x => E0 * ψ x ^ 2) + fun a => ∑ i, VH (a i) * ψ a ^ 2) + fun a => ∑ i ∈ range nW, ∑ i_1 ∈ range 4, 2 * Wp i 0 * (PS i i_1 a * ψ a ^ 2)) x ≤ ∫ (x : Fin 20 → Space), Sys.potential x * ψ x ^ 2
  rw [integral_add' (i7.add i6) i5, integral_add' i7 i6, integral_const_mul, n1, integral_finsetSum _ fun i _ => i1 i, integral_finsetSum _ fun a _ => i4 a] at m
  --> m : (E0 * 1 + ∑ i, ∫ (a : Config 20), VH (a i) * ψ a ^ 2) + ∑ i ∈ range nW, ∫ (a : Config 20), … ≤ …
  have l : ∑ a ∈ range nW, Wp a 0 * ∑ h ∈ range 4, WQ a h (fun f g => gm (embed 10 ψ) f g) - ∑ a ∈ range nW, Wp a 0 * (4 * Wk a) ≤ ∑ a ∈ range nW, ∫ x, ∑ h ∈ range 4, 2 * Wp a 0 * (PS a h x * ψ x ^ 2) := by
    rw [← sum_sub_distrib]; refine sum_le_sum fun a ha => ?_
    --> a : ℕ;  ha : a ∈ range nW  ⊢ (Wp a 0 * …) - Wp a 0 * (4 * Wk a) ≤ …
    rw [mem_range] at ha
    --> ha : a < nW
    rw [integral_finsetSum _ fun h _ => (i3 a h).const_mul _]
    --> ⊢ … ≤ ∑ i ∈ range 4, ∫ (a_1 : Config 20), 2 * Wp a 0 * (PS a i a_1 * ψ a_1 ^ 2)
    have t (h) := mul_le_mul_of_nonneg_left (loc L hψ hP n ha h) (show 0 ≤ Wp a 0 by have := P.2.1 a ha; /-> this : Ws a < nS ∧ 0 ≤ Wp a 0 ∧ 2 * Wp a 0 ≤ lam (Ws a) -/ tauto)
    --> t : ∀ (h : ℕ), Wp a 0 * ((WQ a h fun f g => ((gm (embed 10 ψ)) f) g) - Wk a) ≤ Wp a 0 * (2 * ∑ i, ∑ j < i, ∫ (x : Config 20), wg a h (x i) * wg a h (x j) * ψ x ^ 2)
    simp only [integral_const_mul]
    --> ⊢ … ≤ ∑ x ∈ range 4, 2 * Wp a 0 * ∫ (a_1 : Config 20), PS a x a_1 * ψ a_1 ^ 2
    simp only [PS, sum_mul, integral_finsetSum _ fun i _ => integrable_finsetSum _ fun j _ => i2 _ _ i j, integral_finsetSum _ fun j _ => i2 _ _ _ j]
    --> ⊢ … ≤ ∑ x ∈ range 4, 2 * Wp a 0 * ∑ x_1, ∑ i < x_1, ∫ (a_1 : Config 20), wg a x (a_1 x_1) * wg a x (a_1 i) * ψ a_1 ^ 2
    have e (h) := integral_finsetSum univ fun i _ => integrable_finsetSum (Iio i) fun j _ => i2 a h i j
    --> e : ∀ (h : ℕ), ∫ (a_1 : Config 20), ∑ i, ∑ i_1 < i, wg a h (a_1 i) * wg a h (a_1 i_1) * ψ a_1 ^ 2 = ∑ i, ∫ (a_1 : Config 20), ∑ i_1 < i, wg a h (a_1 i) * wg a h (a_1 i_1) * ψ a_1 ^ 2
    simp only [e, integral_finsetSum _ fun j _ => i2 _ _ _ j, s4]; linarith [t 0, t 1, t 2, t 3]
  have z : ∑ s ∈ range 4, ∑ k ∈ range nZv, gm (embed 10 ψ) (ZF s k) (ZF s k) ≤ 2 * ∑ s ∈ range 4, ∑ k ∈ range nZv, Zn s k := by
    simp only [mul_sum]; refine sum_le_sum fun s hs => sum_le_sum fun k _ => ?_
    --> s : ℕ;  hs : s ∈ range 4;  k : ℕ;  x✝ : k ∈ range nZv
    --> ⊢ ((gm (embed 10 ψ)) (ZF s k)) (ZF s k) ≤ 2 * Zn s k
    grw [gm_def, an_le, an_le, n, ZF_n (mem_range.1 hs)]; /-> ⊢ Zn s k * 1 + Zn s k * 1 ≤ 2 * Zn s k -/ linarith
  rw [energy_eq w hψ.trial, ELow]; simp only [show ∀ i, Sys.mass i = 1 from fun _ => rfl, mul_one]; /-> ⊢ E0 - ∑ a ∈ range nW, Wp a 0 * (4 * Wk a) - 2 * ∑ s ∈ range 4, ∑ k ∈ range nZv, Zn s k ≤ ∑ x, (∫ (x_1 : Config 20), gradSqOf x ψ x_1) / 2 + ∫ (x : Fin 20 → Space), Sys.potential x * ψ x ^ 2 -/ linarith
end My
end
end

-- Module Up
def Up.Facts : Prop :=
  (∀ «i» : ℕ, «i» < (Numerics.«uM») → ((0 : ℝ) < (Numerics.«gW» «i» «i»))) ∧
  (∀ «t» : ℕ, «t» < (Numerics.«uT») → (∀ «j» : ℕ, «j» < (10 : ℕ) → (((Numerics.«Do» «t» «j») < (Numerics.«uM»)) ∧ ((Numerics.«Ow» (Numerics.«Do» «t» «j»)) = «j»)))) ∧
  (∀ «t» : ℕ, «t» < (Numerics.«uT») → (∀ «u» : ℕ, «u» < (Numerics.«uT») → (((Numerics.«Dj» «t» «u») < (10 : ℕ)) ∧ ((«t» = «u») ∨ ((Numerics.«Do» «t» (Numerics.«Dj» «t» «u»)) ≠ (Numerics.«Do» «u» (Numerics.«Dj» «t» «u»))))))) ∧
  (((Numerics.«ry» (2 : ℕ)) = (0 : ℝ)) ∧ (((Numerics.«rz» (2 : ℕ)) = (0 : ℝ)) ∧ ((Numerics.«ry» (3 : ℕ)) = (0 : ℝ)))) ∧
  True
section
noncomputable section
namespace My
open QM Finset Numerics Real
section
variable {N : ℕ} (d : Fin N → ℝ)
lemma cof1 (i k j) (h : d j = 0) (n : j ≠ i) : cofactor (.diagonal d) i k = 0 :=
  Matrix.det_eq_zero_of_row_eq_zero j fun l => by simp [Matrix.updateRow_apply, n, Matrix.diagonal_apply, h]
lemma cof2 (i k j l) : cofactor₂ (.diagonal d) i k j l = (∏ m, if m = i ∨ m = j then 1 else d m) *
    ((if k = i then 1 else 0) * (if l = j then 1 else 0) - (if k = j then 1 else 0) * (if l = i then 1 else 0)) := …  -- left out, as it's proved elsewhere
end
variable {B : (Config 20 → ℝ) → (Config 20 → ℝ) → ℝ} {c : ℝ} {h g : Orbital → Orbital → ℝ}
lemma occ_eq (α) : occupy 20 10 α α = slater 10 fun i : Fin 20 => α (i % 10) := by
  unfold occupy; congr 1; funext i; /-> i : Fin 20  ⊢ (if ↑i < 10 then α ↑i else α (↑i - 10)) = α (↑i % 10) -/ split_ifs <;> congr 1 <;> omega
lemma offd (e : Elements B c h g) {α β : ℕ → Orbital} (ha : ∀ i < 10, Trial (α i)) (hb : ∀ i < 10, Trial (β i)) (p : ℕ → Prop) [DecidablePred p]
    (o : ∀ i < 10, ∀ k < 10, ∫ y, α i y * β k y = if i = k ∧ p i then 1 else 0) {a} (l : a < 10) (n : ¬ p a) :
    B (occupy 20 10 α α) (occupy 20 10 β β) = (∏ j ∈ range 10, if j = a ∨ p j then 1 else 0) * g (α a * β a) (α a * β a) := by
  obtain ⟨x, hx⟩ : ∃ x : Fin 20, x.1 = a := ⟨⟨a, by omega⟩, rfl⟩
  obtain ⟨y, hy⟩ : ∃ y : Fin 20, y.1 = a + 10 := ⟨⟨a+10, by omega⟩, rfl⟩
  have mx : x.1 % 10 = a := by omega
  have my : y.1 % 10 = a := by omega
  have xy : x ≠ y := by omega
  let d (i : Fin 20) : ℝ := if p (i % 10) then 1 else 0
  have dx : d x = 0 := by simp only [d, mx, n, if_false]
  have dy : d y = 0 := by simp only [d, my, n, if_false]
  rw [occ_eq, occ_eq, e.lowdin (s := .diagonal d) (fun _ => ha _ (by omega)) (fun _ => hb _ (by omega)) fun i k => by
    --> i k : Fin 20
    --> ⊢ Matrix.diagonal d i k = sameSpin 10 i k * ∫ (y : Space), α (↑i % 10) y * β (↑k % 10) y
    rw [o _ (by omega) _ (by omega), Matrix.diagonal_apply, sameSpin]; simp only [d, ite_and]; /-> ⊢ (if i = k then if p (↑i % 10) then 1 else 0 else 0) = (if ↑i < 10 ↔ ↑k < 10 then 1 else 0) * if ↑i % 10 = ↑k % 10 then if p (↑i % 10) then 1 else 0 else 0 -/ split_ifs <;> first | omega | simp]
  --> ⊢ c * (Matrix.diagonal d).det + ∑ i, ∑ k, sameSpin 10 i k * h (α (↑i % 10)) (β (↑k % 10)) * cofactor (Matrix.diagonal d) i k + (∑ i, ∑ k, ∑ j, ∑ l, sameSpin 10 i k * sameSpin 10 j l * g (α (↑i % 10) * β (↑k % 10)) (α (↑j % 10) * β (↑l % 10)) * cofactor₂ (Matrix.diagonal d) i k j l) / 2 = …
  have c1 (i k) : cofactor (.diagonal d) i k = 0 := by
    by_cases h : x = i
    --> e : Elements B c h✝ g;  h : x = i
    exacts [cof1 d i k y dy (by omega), cof1 d i k x dx h]
  obtain ⟨P, hP⟩ : ∃ P : ℝ, P = ∏ j ∈ range 10, if j = a ∨ p j then 1 else 0 := ⟨_, rfl⟩
  have q : (∏ m, if m = x ∨ m = y then 1 else d m) = P := by
    simp only [hP, d, ← ite_or, prod_boole, mem_range, mem_univ, true_implies]
    --> ⊢ (if ∀ (i : Fin 20), (i = x ∨ i = y) ∨ p (↑i % 10) then 1 else 0) = if ∀ i < 10, i = a ∨ p i then 1 else 0
    refine if_congr ⟨fun h j hj => ?_, fun h m => (h (m % 10) (by omega)).imp_left (by omega)⟩ rfl rfl
    --> e : Elements B c h✝ g;  h : ∀ (i : Fin 20), (i = x ∨ i = y) ∨ p (↑i % 10);  j : ℕ;  hj : j < 10
    --> ⊢ j = a ∨ p j
    have := h ⟨j, by omega⟩
    --> this : (⟨j, ⋯⟩ = x ∨ ⟨j, ⋯⟩ = y) ∨ p (↑⟨j, ⋯⟩ % 10)
    simp only [Nat.mod_eq_of_lt hj, Fin.ext_iff] at this; /-> this : (j = ↑x ∨ j = ↑y) ∨ p j -/ exact this.imp_left (by omega)
  have r (i j) : (∏ m, if m = i ∨ m = j then 1 else d m) = (if i = x ∧ j = y then P else 0) + (if i = y ∧ j = x then P else 0) := by
    by_cases u : x = i ∨ x = j
    --> u : x = i ∨ x = j
    · by_cases v : y = i ∨ y = j
      --> v : y = i ∨ y = j
      · obtain ⟨rfl, rfl⟩ | ⟨rfl, rfl⟩ : i = x ∧ j = y ∨ i = y ∧ j = x := by omega
        --> ⊢ (∏ m, if m = i ∨ m = j then 1 else d m) = (if i = i ∧ j = j then P else 0) + if i = j ∧ j = i then P else 0
        · simp [q, xy]
        --> ⊢ (∏ m, if m = i ∨ m = j then 1 else d m) = (if i = j ∧ j = i then P else 0) + if i = i ∧ j = j then P else 0
        · simp [← q, xy, or_comm]
      --> v : ¬(y = i ∨ y = j)
      rw [prod_eq_zero (mem_univ y) (by rw [if_neg v, dy]), if_neg (by omega), if_neg (by omega), add_zero]
    --> u : ¬(x = i ∨ x = j)
    rw [prod_eq_zero (mem_univ x) (by rw [if_neg u, dx]), if_neg (by omega), if_neg (by omega), add_zero]
  rw [Matrix.det_diagonal, prod_eq_zero (mem_univ x) dx, ← hP]
  --> ⊢ c * 0 + … + … = P * g (α a * β a) (α a * β a)
  simp only [c1, cof2, r]
  have k (i) (f : Fin 20 → Fin 20 → Fin 20 → ℝ) : ∑ k, ∑ j, ∑ l, f k j l * ((if k = i then 1 else 0) * (if l = j then 1 else 0) - (if k = j then 1 else 0) * (if l = i then 1 else 0)) = ∑ j, (f i j j - f j j i) := by
    rw [sum_comm]; /-> ⊢ ∑ y, ∑ x, ∑ l, f x y l * (((if x = i then 1 else 0) * if l = y then 1 else 0) - (if x = y then 1 else 0) * if l = i then 1 else 0) = ∑ j, (f i j j - f j j i) -/ simp [mul_sub]
  simp only [← mul_assoc _ (_ + _), k]
  have s0 (i : Fin 20) : sameSpin 10 i i = 1 := by simp [sameSpin]
  have s1 : sameSpin 10 x y = 0 := if_neg (by omega)
  simp [mul_add, sum_add_distrib, ite_and, s0, s1, mx, my, mul_comm P]
lemma Ba_pos (p) : 0 < Ba p := lt_max_of_lt_left (by norm_num)
def bb (p : ℕ) : Space → ℝ := gs (Ba p) (pt (BX p))
@[fun_prop] lemma bb_t (p) : Trial (bb p) := gs_trial (Ba_pos p)
def v1 : Space → ℝ := ns fun r => ∑ j ∈ range (rn 2), rc 2 j * exp (-ra 2 j * r^2)
def w2 (x : Space) : ℝ := rz 3 * (1 / ‖x‖) + ∑ j ∈ range (rn 3), rc 3 j * gs (ra 3 j) 0 x
@[fun_prop] lemma ra_s (m j A) : Slow (gs (ra m j) A) := gs_slow (ra_pos m j).le
lemma v1_eq : v1 = fun x => ∑ a ∈ range 4, nZ a * ∑ j ∈ range (rn 2), rc 2 j * gs (ra 2 j) (pt (nX a)) x := rfl
@[fun_prop] lemma v1_s : Slow v1 := by rw [v1_eq]; /-> ⊢ Slow fun x => ∑ a ∈ range 4, nZ a * ∑ j ∈ range (rn 2), rc 2 j * gs (ra 2 j) (pt (nX a)) x -/ fun_prop
def g2' (ρ σ : Orbital) : ℝ := ∫ y, ∫ z, ρ y * σ z * w2 (y - z)
lemma bp (p q) : 0 < Ba p + Ba q := add_pos (Ba_pos p) (Ba_pos q)
lemma BH_eq (p q) : form₁ v1 (bb p) (bb q) = BH p q := by
  rw [form₁_eq (by fun_prop) (bb_t p) (bb_t q), BH]; congr 1
  --> ⊢ ∑ k, (∫ (x : Space), pd (unit k) (bb p) x * pd (unit k) (bb q) x) / 2 = kinf (Ba p) (Ba q) (Bd p q)
  · refine Eq.trans ?_ ((gs_kin (A := pt (BX p)) (B := pt (BX q)) (bp p q)).trans (by rw [nsq]; /-> ⊢ kinf (Ba p) (Ba q) (sq2 ((pt (BX p)).ofLp 0 - (pt (BX q)).ofLp 0) ((pt (BX p)).ofLp 1 - (pt (BX q)).ofLp 1) ((pt (BX p)).ofLp 2 - (pt (BX q)).ofLp 2)) = kinf (Ba p) (Ba q) (Bd p q) -/ rfl))
    --> ⊢ … = (∑ k, ∫ (x : Space), pd (unit k) (gs (Ba p) (pt (BX p))) x * pd (unit k) (gs (Ba q) (pt (BX q))) x) / 2
    simp only [bb, sum_div]
  --> ⊢ ∫ (x : Space), v1 x * (bb p x * bb q x) = ∑ a ∈ range 4, nZ a * ∑ j ∈ range (rn 2), rc 2 j * trif (Ba p) (Ba q) (ra 2 j) (Bd p q) (Bn p a) (Bn q a)
  simp (disch := fun_prop) only [v1_eq, sum_mul, mul_assoc, integral_finsetSum, integral_const_mul]
  --> ⊢ ∑ x ∈ range 4, nZ x * ∑ x_1 ∈ range (rn 2), rc 2 x_1 * ∫ (a : Space), gs (ra 2 x_1) (pt (nX x)) a * (bb p a * bb q a) = …
  simp only [bb, gs_tri (bp p q) (add_pos (bp p q) (ra_pos _ _)), nsq]; rfl
lemma ker_eq {a b : ℝ} (ha : 0 < a) (hb : 0 < b) (A C) : g2' (gs a A) (gs b C) = p32 (π/a) * p32 (π/b) * ker (1/a+1/b) (‖A-C‖^2) := by
  have m : 0 < a*b/(a+b) := by positivity
  have I (K : Space → ℝ) (hK : Weight K) : ∫ y, ∫ z, gs a A y * gs b C z * K (y - z) = p32 (π/(a+b)) * ∫ x, K (x - C) * gs (a*b/(a+b)) A x := by
    simp only [gs_herm]; rw [hermiteGauss_interaction ha hb hK, p32_eq]; /-> ⊢ (-1) ^ (0 0 + 0 1 + 0 2) * √(π / (a + b)) ^ 3 * ∫ (x : Space), K (x - C) * hermiteGauss (a * b / (a + b)) (0 + 0) (A - x) = √(π / (a + b)) ^ 3 * ∫ (x : Space), K (x - C) * hermiteGauss (a * b / (a + b)) 0 (A - x) -/ simp
  have c := I (fun x => 1 / ‖x‖) (by fun_prop)
  --> c : ∫ (y : Space) (z : Space), gs a A y * gs b C z * (1 / ‖y - z‖) = p32 (π / (a + b)) * ∫ (x : Space), 1 / ‖x - C‖ * gs (a * b / (a + b)) A x
  simp only [mul_one_div, gs_cou ha hb] at c
  --> c : p32 (π / a) * p32 (π / b) * soft (√(1 / (1 / a + 1 / b))) (‖A - C‖ ^ 2) = …
  have t := gs_trial (A := A) m
  --> t : Trial (gs (a * b / (a + b)) A)
  have sh (r x) : gs r 0 (x - C) = gs r C x := by simp [gs]
  rw [g2', I _ (by unfold w2; /-> ⊢ Weight fun x => rz 3 * (1 / ‖x‖) + ∑ j ∈ range (rn 3), rc 3 j * gs (ra 3 j) 0 x -/ fun_prop)]
  --> ⊢ p32 (π / (a + b)) * ∫ (x : Space), w2 (x - C) * gs (a * b / (a + b)) A x = …
  simp (disch := fun_prop) only [w2, sh, add_mul, sum_mul, mul_assoc, integral_add, integral_finsetSum, integral_const_mul]
  --> ⊢ p32 (π / (a + b)) * ((rz 3 * ∫ (a_1 : Space), 1 / ‖a_1 - C‖ * gs (a * b / (a + b)) A a_1) + ∑ x ∈ range (rn 3), rc 3 x * ∫ (a_1 : Space), gs (ra 3 x) C a_1 * gs (a * b / (a + b)) A a_1) = p32 (π / a) * (p32 (π / b) * ker (1 / a + 1 / b) (‖A - C‖ ^ 2))
  rw [ker, ← mul_assoc (p32 (π/a))]; simp only [mul_add _ (rz 3 * _), mul_sum]; refine congrArg₂ _ ?_ ?_
  --> ⊢ p32 (π / (a + b)) * … = p32 (π / a) * p32 (π / b) * (rz 3 * soft (√(1 / (1 / a + 1 / b))) (‖A - C‖ ^ 2))
  · linear_combination -rz 3 * c
  --> ⊢ ∑ i ∈ range (rn 3), p32 (π / (a + b)) * (rc 3 i * ∫ (a_1 : Space), gs (ra 3 i) C a_1 * gs (a * b / (a + b)) A a_1) = ∑ i ∈ range (rn 3), p32 (π / a) * p32 (π / b) * (rc 3 i * (p32 (1 / (1 + ra 3 i * (1 / a + 1 / b))) * rexp (rneg i * (1 / (1 + ra 3 i * (1 / a + 1 / b))) * ‖A - C‖ ^ 2)))
  refine sum_congr rfl fun j _ => ?_
  --> j : ℕ;  x✝ : j ∈ range (rn 3)
  --> ⊢ p32 (π / (a + b)) * (rc 3 j * ∫ (a_1 : Space), gs (ra 3 j) C a_1 * gs (a * b / (a + b)) A a_1) = p32 (π / a) * p32 (π / b) * (rc 3 j * (p32 (1 / (1 + ra 3 j * (1 / a + 1 / b))) * rexp (rneg j * (1 / (1 + ra 3 j * (1 / a + 1 / b))) * ‖A - C‖ ^ 2)))
  have r := ra_pos 3 j
  --> r : 0 < ra 3 j
  rw [gs_ov (add_pos r m), ovl, norm_sub_rev, rneg]
  --> ⊢ p32 (π / (a + b)) * (rc 3 j * (p32 (π / (ra 3 j + a * b / (a + b))) * rexp (-(ra 3 j * (a * b / (a + b)) / (ra 3 j + a * b / (a + b))) * ‖A - C‖ ^ 2))) = p32 (π / a) * p32 (π / b) * (rc 3 j * (… * rexp (-ra 3 j * … * ‖A - C‖ ^ 2)))
  have e1 : -(ra 3 j * (a*b/(a+b)) / (ra 3 j + a*b/(a+b))) = -ra 3 j * (1 / (1 + ra 3 j * (1/a+1/b))) := by field_simp; /-> ⊢ -(a * b + ra 3 j * (b + a)) = -(ra 3 j * (a + b) + a * b) -/ ring
  have e2 : p32 (π/(a+b)) * p32 (π / (ra 3 j + a*b/(a+b))) = p32 (π/a) * p32 (π/b) * p32 (1 / (1 + ra 3 j * (1/a+1/b))) := by
    simp (disch := positivity) only [p32_eq, ← mul_pow, ← sqrt_mul]; congr 2; field_simp; /-> ⊢ a * b + ra 3 j * (b + a) = (a + b) * ra 3 j + a * b -/ ring
  rw [e1]; generalize exp _ = z; /-> z : ℝ  ⊢ p32 (π / (a + b)) * (rc 3 j * (… * z)) = p32 (π / a) * p32 (π / b) * (rc 3 j * (… * z)) -/ linear_combination rc 3 j * z * e2
lemma ERI_eq (p q r s) : g2' (bb p * bb q) (bb r * bb s) = ERI p q r s := by
  have k := ker_eq (bp p q) (bp r s) (productCentre (Ba p) (pt (BX p)) (Ba q) (pt (BX q))) (productCentre (Ba r) (pt (BX r)) (Ba s) (pt (BX s)))
  --> k : g2' (gs (Ba p + Ba q) (productCentre (Ba p) (pt (BX p)) (Ba q) (pt (BX q)))) (gs (Ba r + Ba s) (productCentre (Ba r) (pt (BX r)) (Ba s) (pt (BX s)))) = p32 (π / (Ba p + Ba q)) * p32 (π / (Ba r + Ba s)) * ker (1 / (Ba p + Ba q) + 1 / (Ba r + Ba s)) (‖productCentre (Ba p) (pt (BX p)) (Ba q) (pt (BX q)) - productCentre (Ba r) (pt (BX r)) (Ba s) (pt (BX s))‖ ^ 2)
  have e (a b c d w : ℝ) : a * b * (c * d) * w = a * c * (b * d * w) := by ring
  simp only [g2', Pi.mul_apply, bb, gs_mul (bp _ _), e, integral_const_mul] at k ⊢
  --> k : ∫ (y : Space) (z : Space), gs (Ba p + Ba q) … y * gs (Ba r + Ba s) … z * w2 (y - z) = …
  --> ⊢ rexp (-(Ba p * Ba q / (Ba p + Ba q)) * ‖pt (BX p) - pt (BX q)‖ ^ 2) * rexp (-(Ba r * Ba s / (Ba r + Ba s)) * ‖pt (BX r) - pt (BX s)‖ ^ 2) * ∫ (a : Space) (a_1 : Space), gs (Ba p + Ba q) (productCentre (Ba p) (pt (BX p)) (Ba q) (pt (BX q))) a * gs (Ba r + Ba s) (productCentre (Ba r) (pt (BX r)) (Ba s) (pt (BX s))) a_1 * w2 (a - a_1) = ERI p q r s
  have e (a b c d w : ℝ) : a * c * (b * d * w) = b * a * (d * c) * w := by ring
  rw [k, e]; simp only [nsq]; rfl
lemma fold (n) (f : ℕ → ℕ → ℝ) (s : ∀ p q, f p q = f q p) : ∑ p ∈ range n, ∑ q ∈ range n, f p q = ∑ p ∈ range n, ∑ q ∈ range (p+1), wt p q * f p q := by
  induction n with
  | zero => simp
  | succ n ih =>
    conv_rhs => rw [sum_range_succ, ← ih, sum_range_succ]
    have : ∑ q ∈ range n, wt n q * f n q = 2 * ∑ q ∈ range n, f n q := by
      rw [mul_sum]; exact sum_congr rfl fun q h => by simp [wt, (mem_range.1 h).ne']
    rw [this]; simp [sum_range_succ, sum_add_distrib, s _ n, wt]; ring
def ph := combine uN bb gU
def JJ (m n : ℕ) := g2' (ph m * ph m) (ph n * ph n)
def KK (m n : ℕ) := g2' (ph m * ph n) (ph m * ph n)
lemma c1 (s t u : Finset ℕ) (f : ℕ → ℕ → ℕ → ℝ) : ∑ a ∈ s, ∑ b ∈ t, ∑ c ∈ u, f a b c = ∑ c ∈ u, ∑ a ∈ s, ∑ b ∈ t, f a b c := sum_comm_cycle
lemma E2_eq (e : Elements B c h g2') : uE2 = ∑ m ∈ range uM, ∑ n ∈ range uM, (2 * (cA m n * JJ m n) + cB m n * KK m n) := by
  have e1 (p q r s) : ERI p q r s = ERI p q s r := by simp only [← ERI_eq, mul_comm (bb r)]
  have e2 (p q r s) : ERI p q r s = ERI r s p q := by unfold ERI sq2; rw [mul_comm (BS p q)]; /-> ⊢ BS r s * BS p q * ker (BI p q + BI r s) ((BP p q 0 - BP r s 0) * (BP p q 0 - BP r s 0) + (BP p q 1 - BP r s 1) * (BP p q 1 - BP r s 1) + (BP p q 2 - BP r s 2) * (BP p q 2 - BP r s 2)) = BS r s * BS p q * ker (BI r s + BI p q) ((BP r s 0 - BP p q 0) * (BP r s 0 - BP p q 0) + (BP r s 1 - BP p q 1) * (BP r s 1 - BP p q 1) + (BP r s 2 - BP p q 2) * (BP r s 2 - BP p q 2)) -/ congr 2 <;> ring
  have w (p q r s) : uW p q r s = ∑ m ∈ range uM, ∑ n ∈ range uM, (cA m n * (uR p q m * uR r s n + uR p q n * uR r s m) +
      cB m n / 4 * (uR p r m * uR q s n + uR p r n * uR q s m + uR p s m * uR q r n + uR p s n * uR q r m)) := by
    simp only [uW, uA, uB, mul_sum, ← sum_add_distrib]
    --> ⊢ ∑ x ∈ range uM, ∑ x_1 ∈ range uM, (uR p q x * ((cA x x_1 + cA x_1 x) * uR r s x_1) + uR p r x * ((cB x x_1 + cB x_1 x) / 4 * uR q s x_1) + uR p s x * ((cB x x_1 + cB x_1 x) / 4 * uR q r x_1)) = …
    rw [← sub_eq_zero]; simp only [← sum_sub_distrib]
    --> ⊢ ∑ x ∈ range uM, ∑ x_1 ∈ range uM, (… + … - (cA x x_1 * (uR p q x * uR r s x_1 + uR p q x_1 * uR r s x) + cB x x_1 / 4 * (uR p r x * uR q s x_1 + uR p r x_1 * uR q s x + uR p s x * uR q r x_1 + uR p s x_1 * uR q r x))) = 0
    refine (self_eq_neg (G := ℝ)).1 ?_
    --> ⊢ … = -∑ x ∈ range uM, ∑ x_1 ∈ range uM, (uR p q x * ((cA x x_1 + cA x_1 x) * uR r s x_1) + uR p r x * ((cB x x_1 + cB x_1 x) / 4 * uR q s x_1) + uR p s x * ((cB x x_1 + cB x_1 x) / 4 * uR q r x_1) - (cA x x_1 * (uR p q x * uR r s x_1 + uR p q x_1 * uR r s x) + cB x x_1 / 4 * (uR p r x * uR q s x_1 + uR p r x_1 * uR q s x + uR p s x * uR q r x_1 + uR p s x_1 * uR q r x)))
    conv_lhs => rw [sum_comm]
    --> ⊢ ∑ y ∈ range uM, ∑ x ∈ range uM, (uR p q x * ((cA x y + cA y x) * uR r s y) + uR p r x * ((cB x y + cB y x) / 4 * uR q s y) + uR p s x * ((cB x y + cB y x) / 4 * uR q r y) - (cA x y * (uR p q x * uR r s y + uR p q y * uR r s x) + cB x y / 4 * (uR p r x * uR q s y + uR p r y * uR q s x + uR p s x * uR q r y + uR p s y * uR q r x))) = …
    simp only [← sum_neg_distrib]; /-> ⊢ … = ∑ x ∈ range uM, ∑ x_1 ∈ range uM, -… -/ exact sum_congr rfl fun _ _ => sum_congr rfl fun _ _ => by ring
  have w1 (p q r s) : uW p q r s * ERI p q r s = uW p q s r * ERI p q s r := by rw [w, w, e1]; congr! 3; simp only [uR]; /-> a✝¹ : x✝¹ ∈ range uM;  a✝ : x✝ ∈ range uM  ⊢ (long) -/ ring
  have w2 (p q r s) : uW p q r s * ERI p q r s = uW r s p q * ERI r s p q := by rw [w, w, e2]; congr! 3; simp only [uR]; ring
  have f : uE2 = ∑ p ∈ range uN, ∑ q ∈ range uN, ∑ r ∈ range uN, ∑ s ∈ range uN, uW p q r s * ERI p q r s := by
    rw [fold _ _ fun p q => sum_congr rfl fun r _ => sum_congr rfl fun s _ => by rw [w2, w1, w2]]
    --> ⊢ uE2 = ∑ p ∈ range uN, ∑ q ∈ range (p + 1), wt p q * ∑ r ∈ range uN, ∑ s ∈ range uN, uW p q r s * ERI p q r s
    simp only [fold _ _ (w1 _ _), mul_sum, sum_comm (s := range (_+1)) (t := range uN)]
    --> ⊢ uE2 = ∑ x ∈ range uN, ∑ y ∈ range uN, ∑ x_1 ∈ range (x + 1), ∑ i ∈ range (y + 1), wt x x_1 * (wt y i * (uW x x_1 y i * ERI x x_1 y i))
    rw [fold _ _ fun p r => by rw [sum_comm]; /-> p r : ℕ  ⊢ ∑ y ∈ range (r + 1), ∑ x ∈ range (p + 1), wt p x * (wt r y * (uW p x r y * ERI p x r y)) = ∑ x ∈ range (r + 1), ∑ i ∈ range (p + 1), wt r x * (wt p i * (uW r x p i * ERI r x p i)) -/ exact sum_congr rfl fun q _ => sum_congr rfl fun s _ => by rw [w2]; /-> q : ℕ;  x✝¹ : q ∈ range (r + 1);  s : ℕ;  x✝ : s ∈ range (p + 1)  ⊢ wt p s * (wt r q * (uW r q p s * ERI r q p s)) = wt r q * (wt p s * (uW r q p s * ERI r q p s)) -/ ring]
    --> ⊢ uE2 = ∑ p ∈ range uN, ∑ q ∈ range (p + 1), wt p q * ∑ x ∈ range (p + 1), ∑ i ∈ range (q + 1), wt p x * (wt q i * (uW p x q i * ERI p x q i))
    exact sum_congr rfl fun p _ => sum_congr rfl fun r hr => by simp only [uF, mem_range.1 hr, if_true, mul_sum]
  have t (i j k l) := e.two_combine (M := uN) (U := gU) (V := gU) (fun p _ => bb_t p) i j k l
  --> t : ∀ (i j k l : ℕ), g2' (combine uN bb gU i * combine uN bb gU j) (combine uN bb gU k * combine uN bb gU l) = ∑ p ∈ range uN, ∑ q ∈ range uN, ∑ r ∈ range uN, ∑ s ∈ range uN, gU i p * gU j q * g2' (bb p * bb q) (bb r * bb s) * (gU k r * gU l s)
  simp only [ERI_eq, ← ph.eq_1] at t
  --> t : ∀ (i j k l : ℕ), g2' (ph i * ph j) (ph k * ph l) = ∑ x ∈ range uN, ∑ x_1 ∈ range uN, ∑ x_2 ∈ range uN, ∑ x_3 ∈ range uN, gU i x * gU j x_1 * ERI x x_1 x_2 x_3 * (gU k x_2 * gU l x_3)
  rw [f]; simp only [w, sum_mul, sum_comm (s := range uN) (t := range uM)]
  --> ⊢ ∑ x ∈ range uM, ∑ y ∈ range uM, ∑ x_1 ∈ range uN, ∑ x_2 ∈ range uN, ∑ x_3 ∈ range uN, ∑ x_4 ∈ range uN, (cA x y * (uR x_1 x_2 x * uR x_3 x_4 y + uR x_1 x_2 y * uR x_3 x_4 x) + cB x y / 4 * (uR x_1 x_3 x * uR x_2 x_4 y + uR x_1 x_3 y * uR x_2 x_4 x + uR x_1 x_4 x * uR x_2 x_3 y + uR x_1 x_4 y * uR x_2 x_3 x)) * ERI x_1 x_2 x_3 x_4 = …
  refine sum_congr rfl fun m _ => sum_congr rfl fun n _ => ?_
  --> m : ℕ;  x✝¹ : m ∈ range uM;  n : ℕ;  x✝ : n ∈ range uM
  --> ⊢ ∑ x ∈ range uN, ∑ x_1 ∈ range uN, ∑ x_2 ∈ range uN, ∑ x_3 ∈ range uN, (cA m n * (uR x x_1 m * uR x_2 x_3 n + uR x x_1 n * uR x_2 x_3 m) + cB m n / 4 * (uR x x_2 m * uR x_1 x_3 n + uR x x_2 n * uR x_1 x_3 m + uR x x_3 m * uR x_1 x_2 n + uR x x_3 n * uR x_1 x_2 m)) * ERI x x_1 x_2 x_3 = 2 * (cA m n * JJ m n) + cB m n * KK m n
  have js : JJ n m = JJ m n := by
    simp only [JJ, t, ← sum_product' (range uN) (range uN)]
    --> ⊢ ∑ x ∈ range uN ×ˢ range uN, ∑ x_1 ∈ range uN ×ˢ range uN, gU n x.1 * gU n x.2 * ERI x.1 x.2 x_1.1 x_1.2 * (gU m x_1.1 * gU m x_1.2) = ∑ x ∈ range uN ×ˢ range uN, ∑ x_1 ∈ range uN ×ˢ range uN, gU m x.1 * gU m x.2 * ERI x.1 x.2 x_1.1 x_1.2 * (gU n x_1.1 * gU n x_1.2)
    rw [sum_comm]; congr! 2; rw [e2]; /-> x✝¹ : ℕ × ℕ;  a✝¹ : x✝¹ ∈ range uN ×ˢ range uN;  x✝ : ℕ × ℕ;  a✝ : x✝ ∈ range uN ×ˢ range uN  ⊢ gU n x✝.1 * gU n x✝.2 * ERI x✝¹.1 x✝¹.2 x✝.1 x✝.2 * (gU m x✝¹.1 * gU m x✝¹.2) = gU m x✝¹.1 * gU m x✝¹.2 * ERI x✝¹.1 x✝¹.2 x✝.1 x✝.2 * (gU n x✝.1 * gU n x✝.2) -/ ring
  calc _ = cA m n * (JJ m n + JJ n m) + cB m n / 4 * (KK m n + KK n m + g2' (ph m * ph n) (ph n * ph m) + g2' (ph n * ph m) (ph m * ph n)) := by
        simp only [JJ, KK, t, mul_sum, ← sum_add_distrib, uR]
        iterate 4 refine sum_congr rfl fun _ _ => ?_
        --> x✝⁶ : x✝⁷ ∈ range uN;  x✝⁴ : x✝⁵ ∈ range uN;  x✝² : x✝³ ∈ range uN;  x✝ : x✝¹ ∈ range uN  ⊢ (long)
        ring
    _ = _ := by simp only [js, KK, mul_comm (ph n) (ph m)]; /-> ⊢ cA m n * (JJ m n + JJ m n) + cB m n / 4 * (g2' (ph m * ph n) (ph m * ph n) + g2' (ph m * ph n) (ph m * ph n) + g2' (ph m * ph n) (ph m * ph n) + g2' (ph m * ph n) (ph m * ph n)) = 2 * (cA m n * JJ m n) + cB m n * g2' (ph m * ph n) (ph m * ph n) -/ ring
def det (t : ℕ) := occupy 20 10 (fun j => ph (Do t j)) fun j => ph (Do t j)
lemma upper (R : Rad.Facts) (H : Up.Facts) {E : ℝ} (hE : uE < E * uS) : Sys.groundEnergy < E := by
  obtain ⟨h1, h2, h3, ⟨z1, z2, z3⟩, -⟩ := H
  --> h1 : ∀ i < uM, 0 < gW i i;  h2 : ∀ t < uT, ∀ j < 10, Do t j < uM ∧ Ow (Do t j) = j
  --> h3 : ∀ t < uT, ∀ u < uT, Dj t u < 10 ∧ (t = u ∨ Do t (Dj t u) ≠ Do u (Dj t u));  z1 : ry 2 = 0
  --> z2 : rz 2 = 0;  z3 : ry 3 = 0
  have O : Orbitals uM ph := orbitals_of_gramSchmidt (fun p _ => bb_t p) BS uC gW
    (fun p _ q _ => by rw [bb, bb, gs_ov (bp p q), nsq]; rfl) (fun _ _ _ _ => by rw [gW]) (fun _ _ => by rw [gU]) h1
  have ov {t u} (ht : t < uT) (hu : u < uT) (i) (hi : i < 10) (k) (hk : k < 10) : ∫ y, ph (Do t i) y * ph (Do u k) y = if i = k ∧ Do t i = Do u i then 1 else 0 := by
    rw [O.overlap _ (h2 t ht i hi).1 _ (h2 u hu k hk).1]
    --> ⊢ (if Do t i = Do u k then 1 else 0) = if i = k ∧ Do t i = Do u i then 1 else 0
    refine if_congr ⟨fun e => ?_, fun ⟨a, b⟩ => a ▸ b⟩ rfl rfl
    --> e : Do t i = Do u k  ⊢ i = k ∧ Do t i = Do u i
    obtain rfl : i = k := by rw [← (h2 t ht i hi).2, e, (h2 u hu k hk).2]
    --> ⊢ i = i ∧ Do t i = Do u i
    exact ⟨rfl, e⟩
  have Ot {t} (ht : t < uT) : Orbitals 10 fun j => ph (Do t j) := ⟨fun i hi => O.trial _ (h2 t ht i hi).1, fun i hi k hk => by simp [ov ht ht i hi k hk]⟩
  have sp (t) (ht : t ∈ range uT) := occupy_spec (N := 20) (Ot (mem_range.1 ht)) (Ot (mem_range.1 ht)) rfl
  --> sp : ∀ t ∈ range uT, Trial (occupy 20 10 (fun j => ph (Do t j)) fun j => ph (Do t j)) ∧ Pauli 10 (occupy 20 10 (fun j => ph (Do t j)) fun j => ph (Do t j)) ∧ ∫ (x : Config 20), occupy 20 10 (fun j => ph (Do t j)) (fun j => ph (Do t j)) x ^ 2 = 1
  have tr (t) (ht : t ∈ range uT) : Trial (det t) := (sp t ht).1
  have el {B c h g} (e : Elements (N := 20) B c h g) : ∑ t ∈ range uT, ∑ u ∈ range uT, Dc t * B (det t) (det u) * Dc u =
      ∑ t ∈ range uT, Dc t ^ 2 * B (det t) (det t) + ∑ t ∈ range uT, ∑ u ∈ range uT, Dw t u * g (ph (Do t (Dj t u)) * ph (Do u (Dj t u))) (ph (Do t (Dj t u)) * ph (Do u (Dj t u))) := by
    rw [← sum_add_distrib]; refine sum_congr rfl fun t ht => ?_
    --> t : ℕ;  ht : t ∈ range uT  ⊢ … = Dc t ^ 2 * B (det t) (det t) + …
    rw [← add_sum_erase _ _ ht, ← add_sum_erase _ _ ht, Dw, if_pos rfl, zero_mul, zero_add]; congr 1
    --> ⊢ Dc t * B (det t) (det t) * Dc t = Dc t ^ 2 * B (det t) (det t)
    · ring
    --> ⊢ ∑ x ∈ (range uT).erase t, Dc t * B (det t) (det x) * Dc x = ∑ x ∈ (range uT).erase t, Dw t x * g (ph (Do t (Dj t x)) * ph (Do x (Dj t x))) (ph (Do t (Dj t x)) * ph (Do x (Dj t x)))
    refine sum_congr rfl fun u hu => ?_
    --> u : ℕ;  hu : u ∈ (range uT).erase t
    --> ⊢ Dc t * B (det t) (det u) * Dc u = Dw t u * g (ph (Do t (Dj t u)) * ph (Do u (Dj t u))) (ph (Do t (Dj t u)) * ph (Do u (Dj t u)))
    rw [mem_erase] at hu; rw [mem_range] at hu ht
    --> ht : t < uT;  hu : u ≠ t ∧ u < uT
    rw [det, det, offd e (Ot ht).trial (Ot hu.2).trial (fun i => Do t i = Do u i) (ov ht hu.2) (h3 t ht u hu.2).1 ((h3 t ht u hu.2).2.resolve_left hu.1.symm), Dw, if_neg hu.1.symm]; /-> ⊢ Dc t * ((∏ j ∈ range 10, if j = Dj t u ∨ Do t j = Do u j then 1 else 0) * …) * Dc u = (Dc t * Dc u * ∏ j ∈ range 10, if j = Dj t u ∨ Do t j = Do u j then 1 else 0) * g (ph (Do t (Dj t u)) * ph (Do u (Dj t u))) (ph (Do t (Dj t u)) * ph (Do u (Dj t u))) -/ ring
  let S : Particles 20 := ⟨fun _ => 1, fun x => uK + ∑ i, v1 (x i) + ∑ i, ∑ j ∈ Iio i, w2 (x i - x j), Pauli 10⟩
  have wS : Weight S.potential := by simp only [S, w2]; /-> ⊢ Weight fun x => uK + ∑ i, v1 (x i) + ∑ i, ∑ j < i, (rz 3 * (1 / ‖x i - x j‖) + ∑ j_1 ∈ range (rn 3), rc 3 j_1 * gs (ra 3 j_1) 0 (x i - x j)) -/ fun_prop
  have e : Elements (form S) uK (form₁ v1) g2' := elements_form (S := S) (w := fun y z => w2 (y-z)) (fun _ => rfl)
    ⟨fun _ => rfl, fun y z => by simp only [w2, gs, sub_zero, norm_sub_rev y], by fun_prop, fun _ _ _ => by unfold w2; /-> x✝² : ℕ;  x✝¹ x✝ : Fin x✝²  ⊢ Weight fun x => rz 3 * (1 / ‖x x✝¹ - x x✝‖) + ∑ j ∈ range (rn 3), rc 3 j * gs (ra 3 j) 0 (x x✝¹ - x x✝) -/ fun_prop⟩
  obtain ⟨ψ, hψ⟩ : ∃ ψ, ψ = fun x => ∑ t ∈ range uT, Dc t * det t x := ⟨_, rfl⟩
  have T : Trial ψ := hψ ▸ Trial.sum _ fun t ht => (tr t ht).const_mul _
  have N : ∫ x, ψ x ^ 2 = uS := by
    simp only [hψ, sq]
    --> ⊢ ∫ (x : Config 20), (∑ t ∈ range uT, Dc t * det t x) * ∑ t ∈ range uT, Dc t * det t x = uS
    rw [integral_sum_mul_sum _ _ _ _ fun t ht u hu => by have := tr t ht; have := tr u hu; /-> t : ℕ;  ht : t ∈ range uT;  u : ℕ;  hu : u ∈ range uT;  this✝ : Trial (det t);  this : Trial (det u)  ⊢ Integrable (fun x => det t x * det u x) volume -/ fun_prop]
    --> ⊢ ∑ i ∈ range uT, ∑ j ∈ range uT, (Dc i * ∫ (x : Config 20), det i x * det j x) * Dc j = uS
    refine (el elements_overlap).trans ?_
    --> ⊢ (∑ t ∈ range uT, Dc t ^ 2 * ∫ (x : Config 20), det t x * det t x) + ∑ t ∈ range uT, ∑ u ∈ range uT, Dw t u * 0 (ph (Do t (Dj t u)) * ph (Do u (Dj t u))) (ph (Do t (Dj t u)) * ph (Do u (Dj t u))) = uS
    simp only [Pi.zero_apply, mul_zero, sum_const_zero, add_zero, ← sq]
    --> ⊢ ∑ x ∈ range uT, Dc x ^ 2 * ∫ (x_1 : Config 20), det x x_1 ^ 2 = uS
    exact sum_congr rfl fun t ht => by rw [det, (sp t ht).2.2, mul_one]
  have En : S.energy ψ = uE := by
    have sc {a b} (ha : a < uM) (hb : b < uM) (x : ℝ) (f : ℕ → ℕ → ℝ) : ∑ m ∈ range uM, ∑ n ∈ range uM, (if a = m ∧ b = n then x else 0) * f m n = x * f a b := by simp [ite_and, ha, hb]
    have A (f : ℕ → ℕ → ℝ) : ∑ m ∈ range uM, ∑ n ∈ range uM, cA m n * f m n = ∑ t ∈ range uT, Dc t ^ 2 * ∑ i ∈ range 10, ∑ j ∈ range 10, f (Do t i) (Do t j) := by
      simp only [cA, sum_mul, mul_sum]
      --> ⊢ ∑ x ∈ range uM, ∑ n ∈ range uM, ∑ x_1 ∈ range uT, ∑ x_2 ∈ range 10, ∑ i ∈ range 10, (if Do x_1 x_2 = x ∧ Do x_1 i = n then Dc x_1 ^ 2 else 0) * f x n = ∑ x ∈ range uT, ∑ x_1 ∈ range 10, ∑ i ∈ range 10, Dc x ^ 2 * f (Do x x_1) (Do x i)
      rw [c1]; refine sum_congr rfl fun t ht => ?_
      --> t : ℕ;  ht : t ∈ range uT
      --> ⊢ ∑ a ∈ range uM, ∑ b ∈ range uM, ∑ x ∈ range 10, ∑ i ∈ range 10, (if Do t x = a ∧ Do t i = b then Dc t ^ 2 else 0) * f a b = ∑ x ∈ range 10, ∑ i ∈ range 10, Dc t ^ 2 * f (Do t x) (Do t i)
      rw [c1]; refine sum_congr rfl fun i hi => ?_
      --> i : ℕ;  hi : i ∈ range 10
      --> ⊢ ∑ a ∈ range uM, ∑ b ∈ range uM, ∑ i_1 ∈ range 10, (if Do t i = a ∧ Do t i_1 = b then Dc t ^ 2 else 0) * f a b = ∑ i_1 ∈ range 10, Dc t ^ 2 * f (Do t i) (Do t i_1)
      rw [c1]; refine sum_congr rfl fun j hj => ?_
      --> j : ℕ;  hj : j ∈ range 10
      --> ⊢ ∑ a ∈ range uM, ∑ b ∈ range uM, (if Do t i = a ∧ Do t j = b then Dc t ^ 2 else 0) * f a b = Dc t ^ 2 * f (Do t i) (Do t j)
      rw [mem_range] at ht hi hj; /-> ht : t < uT;  hi : i < 10;  hj : j < 10 -/ exact sc (h2 t ht i hi).1 (h2 t ht j hj).1 _ _
    have A2 : ∑ m ∈ range uM, ∑ n ∈ range uM, cB m n * KK m n = ∑ t ∈ range uT, ∑ u ∈ range uT, Dw t u * KK (Do t (Dj t u)) (Do u (Dj t u)) - ∑ m ∈ range uM, ∑ n ∈ range uM, cA m n * KK m n := by
      simp only [cB, sub_mul, sum_sub_distrib, sum_mul]; rw [sub_left_inj]
      --> ⊢ ∑ x ∈ range uM, ∑ x_1 ∈ range uM, ∑ x_2 ∈ range uT, ∑ i ∈ range uT, (if Do x_2 (Dj x_2 i) = x ∧ Do i (Dj x_2 i) = x_1 then Dw x_2 i else 0) * KK x x_1 = …
      rw [c1]; refine sum_congr rfl fun t ht => ?_
      --> t : ℕ;  ht : t ∈ range uT
      --> ⊢ ∑ a ∈ range uM, ∑ b ∈ range uM, ∑ i ∈ range uT, (if Do t (Dj t i) = a ∧ Do i (Dj t i) = b then Dw t i else 0) * KK a b = …
      rw [c1]; refine sum_congr rfl fun u hu => ?_
      --> u : ℕ;  hu : u ∈ range uT
      --> ⊢ ∑ a ∈ range uM, ∑ b ∈ range uM, (if Do t (Dj t u) = a ∧ Do u (Dj t u) = b then Dw t u else 0) * KK a b = …
      rw [mem_range] at ht hu; /-> ht : t < uT;  hu : u < uT -/ exact sc (h2 t ht _ (h3 t ht u hu).1).1 (h2 u hu _ (h3 t ht u hu).1).1 _ _
    have hm (m) : form₁ v1 (ph m) (ph m) = hM m := by rw [ph, e.one_combine fun p _ => bb_t p]; /-> ⊢ ∑ p ∈ range uN, ∑ q ∈ range uN, gU m p * form₁ v1 (bb p) (bb q) * gU m q = hM m -/ simp only [BH_eq, hM]
    have kk (m n) : g2' (ph m * ph n) (ph n * ph m) = KK m n := by rw [KK, mul_comm (ph n)]
    have D : ∑ t ∈ range uT, Dc t ^ 2 * form S (det t) (det t) = ∑ t ∈ range uT, Dc t ^ 2 * (uK + 2 * ∑ i ∈ range 10, hM (Do t i)) +
        2 * ∑ m ∈ range uM, ∑ n ∈ range uM, cA m n * JJ m n - ∑ m ∈ range uM, ∑ n ∈ range uM, cA m n * KK m n := by
      rw [A, A, mul_sum, ← sum_add_distrib, ← sum_sub_distrib]; refine sum_congr rfl fun t ht => ?_
      --> t : ℕ;  ht : t ∈ range uT
      --> ⊢ Dc t ^ 2 * form S (det t) (det t) = … + 2 * (Dc t ^ 2 * ∑ i ∈ range 10, ∑ j ∈ range 10, JJ (Do t i) (Do t j)) - Dc t ^ 2 * ∑ i ∈ range 10, ∑ j ∈ range 10, KK (Do t i) (Do t j)
      rw [det, e.single (Ot (mem_range.1 ht)) (Ot (mem_range.1 ht)) rfl]; simp only [hm, kk, JJ, sum_sub_distrib]; ring
    rw [← form_self, hψ, form_sum_sum wS _ _ _ _ tr tr, el e, D, uE, E2_eq e]
    simp only [sum_add_distrib, ← mul_sum, A2]; simp only [KK]; ring
  refine reg.groundEnergy_lt ((smoothable_pauli 10).admits T fun i j a b x => ?_) (lt_of_le_of_lt ?_ (by rwa [← En, ← N] at hE))
  --> i j : Fin 20;  a : i ≠ j;  b : ↑i < 10 ↔ ↑j < 10;  x : Fin 20 → Space
  --> ⊢ ψ (x ∘ ⇑(Equiv.swap i j)) = -ψ x
  · simp only [hψ, ← sum_neg_distrib]; /-> ⊢ ∑ t ∈ range uT, Dc t * det t (x ∘ ⇑(Equiv.swap i j)) = ∑ x_1 ∈ range uT, -(Dc x_1 * det x_1 x) -/ exact sum_congr rfl fun t ht => by rw [det, (sp t ht).2.1 i j a b x, mul_neg]
  --> ⊢ Sys.energy ψ ≤ S.energy ψ
  have w := reg.weight
  --> w : Weight Sys.potential
  rw [energy_eq w T, energy_eq wS T]; refine add_le_add le_rfl (integral_mono_ae (by fun_prop) (by fun_prop) ?_)
  --> ⊢ (fun x => Sys.potential x * ψ x ^ 2) ≤ᵐ[volume] fun x => S.potential x * ψ x ^ 2
  have an : ∀ᵐ y : Space, ∀ a, 0 < ‖y - pt (nX a)‖ := ae_all_iff.2 fun _ => (volume.ae_ne _).mono fun _ => norm_sub_pos_iff.2
  filter_upwards [ae_distinct, ae_all_iff.2 (ae_particle (N := 20) an)] with x hd hn
  --> x : Fin 20 → Space;  hd : ∀ (i j : Fin 20), i ≠ j → x i ≠ x j
  --> hn : ∀ (i : Fin 20) (a : ℕ), 0 < ‖x i - pt (nX a)‖
  --> ⊢ Sys.potential x * ψ x ^ 2 ≤ S.potential x * ψ x ^ 2
  refine mul_le_mul_of_nonneg_right ?_ (sq_nonneg _)
  --> ⊢ Sys.potential x ≤ S.potential x
  have b : ∑ i, ∑ j ∈ Iio i, vv ‖x i - x j‖ ≤ ∑ i, ∑ j ∈ Iio i, (w2 (x i - x j) + rB 3) :=
    sum_le_sum fun i _ => sum_le_sum fun j hj => by
      --> i : Fin 20;  x✝ : i ∈ univ;  j : Fin 20;  hj : j ∈ Iio i  ⊢ vv ‖x i - x j‖ ≤ w2 (x i - x j) + rB 3
      have := rad R (m := 3) (by simp) (norm_sub_pos_iff.2 (hd i j (mem_Iio.1 hj).ne'))
      --> this : 0 ≤ rsg 3 * vv ‖x i - x j‖ + ry 3 / ‖x i - x j‖ ^ 2 + rz 3 / ‖x i - x j‖ + (rB 3 + ∑ j_1 ∈ range (rn 3), rc 3 j_1 * rexp (-ra 3 j_1 * ‖x i - x j‖ ^ 2))
      simp [z3, rsg] at this; simp [w2, gs]; /-> this : 0 ≤ -vv ‖x i - x j‖ + rz 3 / ‖x i - x j‖ + (rB 3 + ∑ x_1 ∈ range (rn 3), rc 3 x_1 * rexp (-(ra 3 x_1 * ‖x i - x j‖ ^ 2)))  ⊢ vv ‖x i - x j‖ ≤ rz 3 * ‖x i - x j‖⁻¹ + ∑ x_1 ∈ range (rn 3), rc 3 x_1 * rexp (-(ra 3 x_1 * ‖x i - x j‖ ^ 2)) + rB 3 -/ linear_combination this
  have c (i) : 0 ≤ v1 (x i) + ns vv (x i) + 20 * rB 2 := by
    have t (a) := rad R (m := 2) (by simp) (hn i a)
    --> t : ∀ (a : ℕ), 0 ≤ rsg 2 * vv ‖x i - pt (nX a)‖ + ry 2 / ‖x i - pt (nX a)‖ ^ 2 + rz 2 / ‖x i - pt (nX a)‖ + (rB 2 + ∑ j ∈ range (rn 2), rc 2 j * rexp (-ra 2 j * ‖x i - pt (nX a)‖ ^ 2))
    simp only [z1, z2, rsg] at t
    --> t : ∀ (a : ℕ), 0 ≤ (if True then 1 else -1) * vv ‖x i - pt (nX a)‖ + 0 / ‖x i - pt (nX a)‖ ^ 2 + 0 / ‖x i - pt (nX a)‖ + …
    simp only [v1, ns, sum_range_succ, sum_range_zero, nZ]; norm_num at t ⊢
    --> t : ∀ (a : ℕ), 0 ≤ vv ‖x i - pt (nX a)‖ + (rB 2 + ∑ x_1 ∈ range (rn 2), rc 2 x_1 * rexp (-(ra 2 x_1 * ‖x i - pt (nX a)‖ ^ 2)))
    --> ⊢ (long)
    linear_combination 7 * t 0 + 5 * t 1 + 5 * t 2 + 3 * t 3
  have c2 := sum_nonneg (s := univ) fun i _ => c i
  --> c2 : 0 ≤ ∑ i, (v1 (x i) + ns vv (x i) + 20 * rB 2)
  have n : ∑ i : Fin 20, ∑ j ∈ Iio i, rB 3 = 190 * rB 3 := by
    simp only [sum_const, Fin.card_Iio, ← sum_smul]; rw [show ∑ i : Fin 20, (i:ℕ) = 190 by decide]; /-> ⊢ 190 • rB 3 = 190 * rB 3 -/ simp
  simp only [sum_add_distrib, n] at b
  --> b : ∑ i, ∑ j < i, vv ‖x i - x j‖ ≤ ∑ x_1, ∑ x_2 < x_1, w2 (x x_1 - x x_2) + 190 * rB 3
  simp only [sum_add_distrib, sum_const, card_univ, Fintype.card_fin, nsmul_eq_mul, Nat.cast_ofNat] at c2
  --> c2 : 0 ≤ ∑ x_1, v1 (x x_1) + ∑ x_1, ns vv (x x_1) + 20 * (20 * rB 2)
  rw [pot_eq, sum_sub_distrib]; simp only [S, uK]; /-> ⊢ Enn + (∑ x_1, ∑ j < x_1, vv ‖x x_1 - x j‖ - ∑ x_1, ns vv (x x_1)) ≤ Enn + 400 * rB 2 + 190 * rB 3 + ∑ i, v1 (x i) + ∑ i, ∑ j < i, w2 (x i - x j) -/ linarith
end My
end
end

-- Module Main
def Main.Facts : Prop :=
  ((-(109.120235 : ℝ)) ≤ (Numerics.«ELow»)) ∧
  ((Numerics.«uE») < ((-(104.394484 : ℝ)) * (Numerics.«uS»))) ∧
  True
theorem Facts.Rad (h : _root_.Facts) : Rad.Facts :=
  ⟨h.1, h.2.1, h.2.2.1, trivial⟩
theorem Facts.Cell (h : _root_.Facts) : Cell.Facts :=
  ⟨h.2.2.2.1, h.2.2.2.2.1, h.2.2.2.2.2.1, h.2.2.2.2.2.2.1, trivial⟩
theorem Facts.Loc (h : _root_.Facts) : Loc.Facts :=
  ⟨h.2.2.2.2.2.2.2.1, h.2.2.2.2.2.2.2.2.1, trivial⟩
theorem Facts.Asm (h : _root_.Facts) : Asm.Facts := …  -- left out, as it's much like another proof
theorem Facts.Pw (h : _root_.Facts) : Pw.Facts := …  -- left out, as it's much like another proof
theorem Facts.Up (h : _root_.Facts) : Up.Facts := …  -- left out, as it's much like another proof
theorem Facts.Main (h : _root_.Facts) : Main.Facts := …  -- left out, as it's much like another proof
section
theorem main : Facts → Claim (-109.120235) ∧ ¬Claim (-104.394484) := fun h =>
  ⟨le_trans (by have := h.Main.1; linarith) (My.lower h.Rad h.Cell h.Loc h.Asm h.Pw), not_le.2 (My.upper h.Rad h.Up (by have := h.Main.2.1; /-> this : Numerics.uE < -104.394484 * Numerics.uS  ⊢ Numerics.uE < -104.394484 * Numerics.uS -/ linarith))⟩
end
```
